# Confined CH₂B₂: bounds proved in Lean

## Problem

I want rigorous lower and upper bounds on the ground-state energy of the molecule CH₂B₂ (SMILES B=C=B) under confinement, in hartree. A hard wall, on which the wave function vanishes, keeps the electrons inside an endless tube of radius 2.2 bohr about the z axis. Otherwise the Hamiltonian is the nonrelativistic Coulomb one, with fixed point nuclei, and the energy includes their repulsion. The Lean file below gives their positions in bohr.

## Result

The exact value is between -97.0501 and -83.5. The bounds differ by 14% of the size of the lower one.

## The claim in Lean 4

```lean
import Mathlib

open MeasureTheory

abbrev Space := EuclideanSpace ℝ (Fin 3)

/-- `N` quantum particles: their masses, their potential energy, and a condition on their wave function. -/
structure Particles (N : ℕ) where
  mass : Fin N → ℝ
  potential : (Fin N → Space) → ℝ
  Allowed : ((Fin N → Space) → ℝ) → Prop

def Particles.IsState {N : ℕ} (S : Particles N) (ψ : (Fin N → Space) → ℝ) : Prop :=
  ContDiff ℝ (⊤ : ℕ∞) ψ ∧ HasCompactSupport ψ ∧ S.Allowed ψ ∧ ∫ x, ψ x ^ 2 = 1

noncomputable def kinetic {N : ℕ} (mass : Fin N → ℝ) (ψ : (Fin N → Space) → ℝ)
    (x : Fin N → Space) : ℝ :=
  ∑ i, ∑ k, fderiv ℝ ψ x (Pi.single i (EuclideanSpace.single k 1)) ^ 2 / (2 * mass i)

noncomputable def Particles.energy {N : ℕ} (S : Particles N) (ψ : (Fin N → Space) → ℝ) : ℝ :=
  ∫ x, (kinetic S.mass ψ x + S.potential x * ψ x ^ 2)

noncomputable def Particles.groundEnergy {N : ℕ} (S : Particles N) : ℝ :=
  sInf (S.energy '' {ψ | S.IsState ψ})

/-- The Pauli principle for electrons, of which the first `up` have spin up and the rest spin down. -/
def Pauli {N : ℕ} (up : ℕ) (ψ : (Fin N → Space) → ℝ) : Prop :=
  ∀ i j : Fin N, i ≠ j → (i.val < up ↔ j.val < up) → ∀ x, ψ (x ∘ Equiv.swap i j) = -ψ x

/-- The Coulomb energy of electrons at `x`, among nuclei given as (charge, position). -/
noncomputable def coulomb {N : ℕ} (nuclei : List (ℝ × Space)) (x : Fin N → Space) : ℝ :=
  ∑ i, ((∑ j ∈ Finset.Iio i, 1 / ‖x i - x j‖) - (nuclei.map fun n => n.1 / ‖x i - n.2‖).sum)

/-- The Coulomb repulsion of the nuclei, with each pair counted once. -/
noncomputable def nuclearRepulsion : List (ℝ × Space) → ℝ
  | [] => 0
  | n :: rest => (rest.map fun m => n.1 * m.1 / ‖n.2 - m.2‖).sum + nuclearRepulsion rest

/-- `N` electrons, `up` of them with spin up, among fixed nuclei. -/
noncomputable def molecule (N up : ℕ) (nuclei : List (ℝ × Space)) : Particles N where
  mass _ := 1
  potential x := coulomb nuclei x + nuclearRepulsion nuclei
  Allowed := Pauli up

/-- The same particles, with a further condition on their wave function. -/
def Particles.restrict {N : ℕ} (S : Particles N) (P : ((Fin N → Space) → ℝ) → Prop) : Particles N :=
  { S with Allowed := fun ψ => S.Allowed ψ ∧ P ψ }

/-- The same particles, with `V` added to their potential energy. -/
def Particles.perturb {N : ℕ} (S : Particles N) (V : (Fin N → Space) → ℝ) : Particles N :=
  { S with potential := fun x => S.potential x + V x }

/-- The energy levels, by the min-max principle. They are counted from 0, with multiplicity. -/
noncomputable def Particles.level {N : ℕ} (S : Particles N) (k : ℕ) : ℝ :=
  sInf {E | ∃ ψ : Fin (k + 1) → (Fin N → Space) → ℝ, ∀ c : Fin (k + 1) → ℝ, ∑ a, c a ^ 2 = 1 →
    S.IsState (∑ a, c a • ψ a) ∧ S.energy (∑ a, c a • ψ a) ≤ E}

noncomputable def mean {N : ℕ} (f ψ : (Fin N → Space) → ℝ) : ℝ :=
  ∫ x, f x * ψ x ^ 2

/-- The value of `A` in the ground state, or its least value if there are several: the lower limit of
`A ψ` as the energy of `ψ` tends to the lowest. -/
noncomputable def Particles.groundValue {N : ℕ} (S : Particles N) (A : ((Fin N → Space) → ℝ) → ℝ) : ℝ :=
  sSup {a | ∃ ε > 0, ∀ ψ, S.IsState ψ → S.energy ψ ≤ S.groundEnergy + ε → a ≤ A ψ}

/-- The same particles, kept inside `region` by a hard wall. -/
def Particles.confine {N : ℕ} (S : Particles N) (region : Set Space) : Particles N :=
  S.restrict fun ψ => ∀ x, ψ x ≠ 0 → ∀ i, x i ∈ region

noncomputable def nuclei : List (ℝ × Space) :=
  [(5, !₂[0, 0, -2.57]), (6, !₂[0, 0, 0]), (5, !₂[0, 0, 2.57]),
   (1, !₂[0, 0, -4.794]), (1, !₂[0, 0, 4.794])]

def region : Set Space :=
  {r | r 0 ^ 2 + r 1 ^ 2 < 2.2 ^ 2}

noncomputable def quantity : ℝ :=
  ((molecule 18 9 nuclei).confine region).groundEnergy

def Claim (bound : ℝ) : Prop :=
  bound ≤ quantity
```

## Numerical facts

These assertions were checked in ball arithmetic. The proof assumes them, as the proposition `Facts` about exact real numbers, with their definitions in the namespace `Numerics`. A body of `...` stands for an array in the certificate.

```python
# Left out here: 102 repetitive lines, which define qm_cell, qm_below_gaussian, qm_below_shell, qm_below_soft, qm_below_power, qm_below_poles, qm_gauss_derivative, qm_gauss_coefficient, qm_boys_down, qm_hermite_coulomb, qm_expansion, qm_product and more.

def cl(m: Nat, i: Nat, j: Nat) -> Real: ...
def cg(m: Nat, i: Nat, j: Nat) -> Real: ...
def vdat(m: Nat, k: Nat, i: Nat, j: Nat) -> Real: ...
def pdat(m: Nat, j: Nat, i: Nat) -> Real: ...
def nZ(a: Nat) -> Real:
    return real(5) if a==0 else real(6) if a==1 else real(5) if a==2 else real(1)
def nP(a: Nat) -> Real:
    return -2.57 if a==0 else real(0) if a==1 else 2.57 if a==2 else -4.794 if a==3 else 4.794
def nX(a: Nat, k: Nat) -> Real:
    return nP(a) if k==2 else real(0)
enn = sum(nZ(a)*nZ(b)/sqrt(sum((nX(a,k)-nX(b,k))**2 for k in range(3))) for a in range(5) for b in range(a))
def sof(n: Nat, u: Real, s: Real) -> Real:
    return 2*u/sqrt(pi)*boys(n,u**2*s)
def aco(k: Nat, v: Real, p: Real, z: Real, c: Real, d: Real) -> Real:
    return v+min(p,0)*((d-c)/2)**2 if k==0 else p if k==1 else 2*p*((c+d)/2-z)
def asof(k: Nat, u: Real, z: Real, a: Real, b: Real, c: Real, d: Real) -> Real:
    s=(a**2+b**2)/2+((c+d)/2-z)**2
    return aco(k,2*u**2*s*sof(1,u,s)+2*u/sqrt(pi)*exp(-(u**2*s)) if k==0 else 0,-u**2*sof(1,u,s),z,c,d)
def anuc(k: Nat, z: Real, a: Real, b: Real, c: Real, d: Real) -> Real:
    l=sqrt(a**2+max(0,max(c-z,z-d))**2+0.000002**2)
    h=sqrt(b**2+max(d-z,z-c)**2+0.000002**2)
    p=1/(l*h*(l+h))
    return aco(k,p*((a**2+b**2)/2+((c+d)/2-z)**2+0.000002**2-l**2-l*h-h**2),p,z,c,d)
def apot(k: Nat, w: Real, a: Real, b: Real, c: Real, d: Real) -> Real:
    return sum(cq(n)*asof(k,1/sqrt(w+cv(n)),cz(n),a,b,c,d) for n in range(nq()))+sum(nZ(n)*anuc(k,nP(n),a,b,c,d) for n in range(5))+(-(1/sqrt(2*pi*w))-fermi() if k==0 else 0)
def acen(k: Nat, a: Real, b: Real) -> Real:
    s=(a**2+b**2)/2+0.000001
    return 1/s if k==0 else -1/s**2 if k==1 else 0
def mass(a: Real, b: Real) -> Real:
    return (b**2-a**2)/2
def cut(a: Real, b: Real, p: Nat) -> Real:
    return a+(b-a)*p/4
def kap(a: Real, b: Real) -> Real:
    return 1/b**2 if a==0 else a/b*(pi/(b-a))**2
def dev(B: Real, C: Real, a: Real, b: Real, c: Real, d: Real) -> Real:
    return abs(B)*mass(a,b)+abs(C)*((d-c)/2)
def subv(A: Real, D: Real, K: Real, l: Real, t: Nat) -> Real:
    return A-(abs(A-l)+D)**2/(K+A-D) if t==0 else 0 if 0<K+A-D else 1
def cellv(i: Nat, j: Nat) -> Real:
    K=ce(i,j)*min(kap(gr(i),gr(i+1)),(pi/(gz(j+1)-gz(j)))**2)
    def r(p: Nat) -> Real:
        return cut(gr(i),gr(i+1),p)
    def z(p: Nat) -> Real:
        return cut(gz(j),gz(j+1),p)
    @table(nq())
    def U(n: Nat) -> Real:
        return 1/sqrt(cw(i,j)+cv(n))
    @table(4,4,nq())
    def R(p: Nat, q: Nat, n: Nat) -> Real:
        return (r(p)**2+r(p+1)**2)/2+((z(q)+z(q+1))/2-cz(n))**2
    @table(4,4,nq())
    def B(p: Nat, q: Nat, n: Nat) -> Real:
        return sof(1,U(n),R(p,q,n))
    @table(4,4,3)
    def T(p: Nat, q: Nat, k: Nat) -> Real:
        return sum(cq(n)*aco(k,2*U(n)**2*R(p,q,n)*B(p,q,n)+2*U(n)/sqrt(pi)*exp(-(U(n)**2*R(p,q,n))) if k==0 else 0,-U(n)**2*B(p,q,n),cz(n),z(q),z(q+1)) for n in range(nq()))+sum(nZ(n)*anuc(k,nP(n),r(p),r(p+1),z(q),z(q+1)) for n in range(5))+(-(1/sqrt(2*pi*cw(i,j)))-fermi() if k==0 else 0)
    def A(m: Nat, p: Nat, q: Nat, k: Nat) -> Real:
        return T(p,q,k)+0.499928*real(m)**2*acen(k,r(p),r(p+1))
    def S(m: Nat, p: Nat, q: Nat, t: Nat) -> Real:
        return subv(A(m,p,q,0),dev(A(m,p,q,1),A(m,p,q,2),r(p),r(p+1),z(q),z(q+1)),K,cl(m,i,j),t)
    return 1 if all(all(S(m,p,q,1)<1 for p in range(4) for q in range(4)) and cg(m,i,j)<=sum(mass(r(p),r(p+1))*(z(q+1)-z(q))*S(m,p,q,0) for p in range(4) for q in range(4)) for m in range(3)) else 0
assert gr(0)==0 and 2.2<=gr(64) and all(0<=gr(i) and gr(i)<gr(i+1) and (i==0 or 0<gr(i)) for i in range(64))
assert gz(0)<= -400 and 400<=gz(nzz()) and 0<nzz() and all(gz(j)<gz(j+1) for j in range(nzz()))
assert fermi()<=0.05 and all(0<=cq(n) and 0<cv(n) for n in range(nq()))
assert all(0<cw(i,j) and 0<=ce(i,j) and ce(i,j)<0.499928 and 0<cellv(i,j) for i in range(64) for j in range(nzz()))
def ral(a: Real, b: Real) -> Real:
    return b**2*(log(b)-log(a))/(b**2-a**2)-1/2
def rbe(a: Real, b: Real) -> Real:
    return 1/2 if a==0 else 1/2-a**2*(log(b)-log(a))/(b**2-a**2)
def kt(i: Nat, j: Nat) -> Real:
    return 0.499928-ce(i,j)
def kr(i: Nat, j: Nat) -> Real:
    return 1/(rbe(gr(i),gr(i+1))/kt(i,j)+(ral(gr(i+1),gr(i+1+1))/kt(i+1,j) if i+1<64 else 0))
def kz(i: Nat, j: Nat) -> Real:
    return 1/((gz(j+1)-gz(j))/2/kt(i,j)+(gz(j+1+1)-gz(j+1))/2/kt(i,j+1)) if j+1<nzz() else 0
def cm(i: Nat, j: Nat) -> Real:
    return mass(gr(i),gr(i+1))*(gz(j+1)-gz(j))
def vv(m: Nat, k: Nat, i: Nat, j: Nat) -> Real:
    return vdat(m,k,i,j) if m<2 else 0
def dl(a: Nat, b: Nat) -> Real:
    return 1 if a==b else 0
def pp(m: Nat, j: Nat, a: Nat, b: Nat) -> Real:
    return ((0 if a<64 else 10000000) if a==b else real(0)) if j==0 else (-1 if a==b else 0) if j==nzz() else pdat(m,j,a*(a+1)//2+b if b<a else b*(b+1)//2+a)
def stage(m: Nat, j: Nat, a: Nat, b: Nat) -> Real:
    return (pp(m,j,a,b) if a<72 and b<72 else 0)-(pp(m,j+1,a-72,b-72) if 72<=a and 72<=b else 0)
@table(3,nzz(),8,144)
def lk(m: Nat, j: Nat, k: Nat, a: Nat) -> Real:
    return dl(a,72+(64+k))-dl(a,64+k)-sum(vv(m,k,i,j)*cm(i,j)*dl(a,i) for i in range(64))
@table(64,nzz())
def wr(i: Nat, j: Nat) -> Real:
    return (gz(j+1)-gz(j))*kr(i,j)
@table(64,nzz())
def wz(i: Nat, j: Nat) -> Real:
    return mass(gr(i),gr(i+1))*kz(i,j)
@table(144,144,64)
def o1(a: Nat, b: Nat, i: Nat) -> Real:
    return dl(a,i)*dl(b,i)
@table(144,144,64)
def o2(a: Nat, b: Nat, i: Nat) -> Real:
    return ((dl(a,i+1) if i+1<64 else 0)-dl(a,i))*((dl(b,i+1) if i+1<64 else 0)-dl(b,i))
@table(144,144,64)
def o3(a: Nat, b: Nat, i: Nat) -> Real:
    return (dl(a,72+i)-dl(a,i))*(dl(b,72+i)-dl(b,i))
assert all(psd(144,lambda a,b: stage(m,j,a,b)+sum(cg(m,i,j)*o1(a,b,i)+wr(i,j)*o2(a,b,i)+wz(i,j)*o3(a,b,i) for i in range(64))+sum(10000000*(lk(m,j,k,a)*lk(m,j,k,b)) for k in range(8))) for j in range(nzz()) for m in range(3))
def trc(m: Nat) -> Real:
    return sum(vv(m,k,i,j)**2*cm(i,j) for k in range(8) for i in range(64) for j in range(nzz()))
eself = sum(cq(a)*sof(0,1/sqrt(cv(a)+cv(b)),(cz(a)-cz(b))**2)*cq(b) for a in range(nq()) for b in range(nq()))/2
elow = 18*fermi()-2*(trc(0)+2*trc(1))-eself+enn
assert -97.0501<=show(elow)
assert 9000<=cw(0,0) and gr(64)<=2.21

bits = 192
def nb() -> Nat: ...
def nra() -> Nat: ...
def nza() -> Nat: ...
def bt(p: Nat) -> Nat: ...
def u0() -> Real: ...
def ra(i: Nat) -> Real: ...
def za(i: Nat) -> Real: ...
def zo(i: Nat) -> Real: ...
def ut(i: Nat) -> Real: ...
def uc(i: Nat) -> Real: ...
def lt0(i: Nat) -> Real: ...
def lc(i: Nat) -> Real: ...
def mesh(i: Nat) -> Real: ...
def xd(p: Nat, a: Nat, k: Nat) -> Real: ...
def zc(p: Nat, a: Nat) -> Real: ...
def bc(i: Nat, p: Nat) -> Real: ...
@table(nb(),nra())
def xc(p: Nat, a: Nat) -> Real:
    return xd(p,a,0)+xd(p,a,1)
def bl(p: Nat, k: Nat) -> Nat:
    return 1 if p==k+1 else 0
@table(nb(),nb())
def bS(p: Nat, q: Nat) -> Real:
    return sum(xc(p,a)*sum(xc(q,b)*(qm_overlap(ra(a),0,bl(bt(p),0),ra(b),0,bl(bt(q),0))*qm_overlap(ra(a),0,bl(bt(p),1),ra(b),0,bl(bt(q),1))) for b in range(nra())) for a in range(nra()))*sum(zc(p,a)*sum(zc(q,b)*(qm_overlap(za(a),zo(a),0,za(b),zo(b),0)) for b in range(nza())) for a in range(nza()))
@table(9,9)
def bW(i: Nat, j: Nat) -> Real:
    return sum(bc(j,p)*sum(bS(p,q)*bc(i,q) for q in range(nb())) for p in range(nb()))-sum(bW(k,j)*bW(k,i)/bW(k,k) for k in range(i))
@table(9,nb())
def bU(i: Nat, p: Nat) -> Real:
    return (bc(i,p)-sum(bW(k,i)/sqrt(bW(k,k))*bU(k,p) for k in range(i)))/sqrt(bW(i,i))
@table(nb(),nb())
def bP(p: Nat, q: Nat) -> Real:
    return sum(bU(i,p)*bU(i,q) for i in range(9))
def bT(p: Nat, q: Nat) -> Real:
    return sum(xc(p,a)*sum(xc(q,b)*(qm_slopes(ra(a),0,bl(bt(p),0),ra(b),0,bl(bt(q),0))*qm_overlap(ra(a),0,bl(bt(p),1),ra(b),0,bl(bt(q),1))) for b in range(nra())) for a in range(nra()))*sum(zc(p,a)*sum(zc(q,b)*(qm_overlap(za(a),zo(a),0,za(b),zo(b),0)) for b in range(nza())) for a in range(nza()))+sum(xc(p,a)*sum(xc(q,b)*(qm_overlap(ra(a),0,bl(bt(p),0),ra(b),0,bl(bt(q),0))*qm_slopes(ra(a),0,bl(bt(p),1),ra(b),0,bl(bt(q),1))) for b in range(nra())) for a in range(nra()))*sum(zc(p,a)*sum(zc(q,b)*(qm_overlap(za(a),zo(a),0,za(b),zo(b),0)) for b in range(nza())) for a in range(nza()))+sum(xc(p,a)*sum(xc(q,b)*(qm_overlap(ra(a),0,bl(bt(p),0),ra(b),0,bl(bt(q),0))*qm_overlap(ra(a),0,bl(bt(p),1),ra(b),0,bl(bt(q),1))) for b in range(nra())) for a in range(nra()))*sum(zc(p,a)*sum(zc(q,b)*(qm_slopes(za(a),zo(a),0,za(b),zo(b),0)) for b in range(nza())) for a in range(nza()))
@table(48,3,3,nra(),nra())
def vx(t: Nat, i: Nat, j: Nat, a: Nat, b: Nat) -> Real:
    return qm_triple(ra(a),0,bl(i,0),ra(b),0,bl(j,0),lt0(t),0,0)*qm_triple(ra(a),0,bl(i,1),ra(b),0,bl(j,1),lt0(t),0,0)
@table(48,5,nza(),nza())
def vz(t: Nat, n: Nat, a: Nat, b: Nat) -> Real:
    return qm_triple(za(a),zo(a),0,za(b),zo(b),0,lt0(t),nP(n),0)
def bV(p: Nat, q: Nat, n: Nat, t: Nat) -> Real:
    return sum(xc(p,a)*sum(xc(q,b)*(vx(t,bt(p),bt(q),a,b)) for b in range(nra())) for a in range(nra()))*sum(zc(p,a)*sum(zc(q,b)*(vz(t,n,a,b)) for b in range(nza())) for a in range(nza()))
def lx(a: Real, i: Nat) -> Real:
    return pi*exp(-a*2.18**2)*(1/a if i==0 else (a*2.18**2+1)/(2*a**2))
def bL(p: Nat, q: Nat) -> Real:
    return sum(xc(p,a)*sum(xc(q,b)*(lx(ra(a)+ra(b),bt(q))) for b in range(nra())) for a in range(nra()))*sum(zc(p,a)*sum(zc(q,b)*(qm_overlap(za(a),zo(a),0,za(b),zo(b),0)) for b in range(nza())) for a in range(nza()))
def gx(t: Real, p: Real, q: Real, m: Nat, n: Nat) -> Real:
    s=p+q*t/(q+t)
    h=1/(2*s)
    return sqrt(pi/(q+t))*sqrt(pi/s)*((t/(q+t))**n*(1 if m+n==0 else h if m+n==2 else 3*h*h)+(1/(2*(q+t))*(1 if m==0 else h) if n==2 else 0))
@table(nza(),nza())
def zK(c: Nat, d: Nat) -> Real:
    return exp(-(za(c)*za(d)/(za(c)+za(d)))*(zo(c)-zo(d))**2)
@table(nza(),nza())
def zP(c: Nat, d: Nat) -> Real:
    return (za(c)*zo(c)+za(d)*zo(d))/(za(c)+za(d))
def gy(t: Real, a: Nat, b: Nat, c: Nat, d: Nat) -> Real:
    p=za(a)+za(b)
    q=za(c)+za(d)
    r=q*t/(q+t)
    return zK(a,b)*zK(c,d)*sqrt(pi/(q+t))*(exp(-(p*r/(p+r))*(zP(a,b)-zP(c,d))**2)*sqrt(pi/(p+r)))
def cnt(i: Nat, j: Nat, k: Nat, l: Nat) -> Nat:
    return nra() if (bl(i,0)+bl(j,0)+(bl(k,0)+bl(l,0)))%2==0 and (bl(i,1)+bl(j,1)+(bl(k,1)+bl(l,1)))%2==0 else 0
def erep(t: Real) -> Real:
    @table(nra(),nra(),nra(),nra(),3,3)
    def X0(a: Nat, b: Nat, c: Nat, d: Nat, m: Nat, n: Nat) -> Real:
        return gx(t,ra(a)+ra(b),ra(c)+ra(d),m,n) if (m+n)%2==0 else 0
    @table(nra(),nra(),nra(),nb(),3,3,3)
    def X1(a: Nat, b: Nat, c: Nat, s: Nat, i: Nat, j: Nat, k: Nat) -> Real:
        return sum(xc(s,d)*(X0(a,b,c,d,bl(i,0)+bl(j,0),bl(k,0)+bl(bt(s),0))*X0(a,b,c,d,bl(i,1)+bl(j,1),bl(k,1)+bl(bt(s),1))) for d in range(cnt(i,j,k,bt(s))))
    @table(nra(),nra(),nb(),nb(),3,3)
    def X2(a: Nat, b: Nat, r: Nat, s: Nat, i: Nat, j: Nat) -> Real:
        return sum(xc(r,c)*X1(a,b,c,s,i,j,bt(r)) for c in range(cnt(i,j,bt(r),bt(s))))
    @table(nra(),nb(),nb(),nb(),3)
    def X3(a: Nat, q: Nat, r: Nat, s: Nat, i: Nat) -> Real:
        return sum(xc(q,b)*X2(a,b,r,s,i,bt(q)) for b in range(cnt(i,bt(q),bt(r),bt(s))))
    @table(nza(),nza(),nza(),nza())
    def Z0(a: Nat, b: Nat, c: Nat, d: Nat) -> Real:
        return gy(t,a,b,c,d)
    @table(nza(),nza(),nza(),nb())
    def Z1(a: Nat, b: Nat, c: Nat, s: Nat) -> Real:
        return sum(zc(s,d)*Z0(a,b,c,d) for d in range(nza()))
    @table(nza(),nza(),nb(),nb())
    def Z2(a: Nat, b: Nat, r: Nat, s: Nat) -> Real:
        return sum(zc(r,c)*Z1(a,b,c,s) for c in range(nza()))
    @table(nza(),nb(),nb(),nb())
    def Z3(a: Nat, q: Nat, r: Nat, s: Nat) -> Real:
        return sum(zc(q,b)*Z2(a,b,r,s) for b in range(nza()))
    return sum(((bP(p,q)+bP(p,q))*(bP(r,s)+bP(r,s))-bP(p,s)*bP(q,r)-bP(p,s)*bP(q,r))*(sum(xc(p,a)*X3(a,q,r,s,bt(p)) for a in range(cnt(bt(p),bt(q),bt(r),bt(s))))*sum(zc(p,a)*Z3(a,q,r,s) for a in range(nza()))) for p in range(nb()) for q in range(nb()) for r in range(nb()) for s in range(nb()))/2
def mu1(r: Real, R: Real, k: Nat) -> Real:
    return qm_below_poles(0.000001,-1,6,r,R,k)+sum(qm_below_gaussian(uc(j),ut(j),6,r,R,k) for j in range(20))
def mu2(r: Real, R: Real, k: Nat) -> Real:
    return qm_below_poles(0,1,6,r,R,k)+sum(qm_below_gaussian(-lc(j),lt0(j),6,r,R,k) for j in range(48))
assert all(0<ra(a) for a in range(nra())) and all(0<za(a) for a in range(nza())) and all(bt(p)<3 for p in range(nb()))
assert all(0<bW(i,i) for i in range(9))
assert all(bt(p)==bt(q) or bP(p,q)==0 for p in range(nb()) for q in range(nb()))
assert all(0<ut(j) for j in range(20)) and all(0<lt0(j) for j in range(48)) and mesh(0)==0 and mesh(12001)==0
assert all(-u0()<=mu1(mesh(i),mesh(i+1),0)+sum(min(0,mu1(mesh(i),mesh(i+1),k+1)) for k in range(6)) for i in range(12001))
assert all(-0.000001<=mu2(mesh(i),mesh(i+1),0)+sum(min(0,mu2(mesh(i),mesh(i+1),k+1)) for k in range(6)) for i in range(12001))
leak = sum((bP(p,q)+bP(p,q))*bL(p,q) for p in range(nb()) for q in range(nb()))
ekin = sum((bP(p,q)+bP(p,q))*(bT(p,q)/2) for p in range(nb()) for q in range(nb()))
def eat(n: Nat, t: Nat) -> Real:
    return sum((bP(p,q)+bP(p,q))*bV(p,q,n,t) for p in range(nb()) for q in range(nb()))
ehf = enn+153*u0()+0.000324+1.000144*ekin-sum(nZ(n)*sum(lc(t)*eat(n,t) for t in range(48)) for n in range(5))+sum(uc(t)*erep(ut(t)) for t in range(20))
assert show(ehf+6000*leak)< -83.5
```

The certificate's arrays, by value or by size: gr: 65; gz: 567; nzz = 566; nq = 19; fermi = 0.048468664543520966; cq: 19; cv: 19; cz: 19; cw: 64 × 566; ce: 64 × 566; cl: 3 × 64 × 566; cg: 3 × 64 × 566; vdat: 3 × 8 × 64 × 566; pdat: 3 × 566 × 2628; nb = 29; bt = [0, 0, 0, 0, 0, 0, 0, 0, 0, 0, 0, 0, 0, 0, 0, 0, 0, 0, 0, 0, 0, 0, 0, 0, 0, 1, 1, 2, 2]; bc: 9 × 29; nra = 24; nza = 35; ra: 24; za: 35; zo: 35; xd: 29 × 24 × 2; zc: 29 × 35; ut: 20; uc: 20; u0 = 0.05000628604434822; lt0: 48; lc: 48; mesh: 12002.

The calls to `show` printed:

```text
[-97.05007492830550136056750 +/- 1.13e-24]
[-83.87817412606011649221403 +/- 6.40e-13]
```

## Proof

Comments that start with `-->` or `/->` are Lean's own output: what is new in the first goal and its hypotheses before the next tactic, apart from very long entries. In them, … is a subterm that hasn't changed since that goal or hypothesis was last shown.

```lean
-- Left out here: 1411 repetitive declarations (Config, unit, unitOf, …, J).
section
noncomputable section
namespace W
open QM Numerics Finset Real
@[fun_prop] lemma Jc {X} [TopologicalSpace X] {f:X→ℝ→ℝ} (a b:ℝ) (h:Continuous fun p:X×ℝ=>f p.1 p.2) : Continuous fun x=>J a b (fun y=>f x y) :=
  intervalIntegral.continuous_parametric_intervalIntegral_of_continuous' h a b
variable {a b c d:ℝ} {f g:ℝ→ℝ}
lemma Ja (h:Continuous f) (k:Continuous g) : J a b (fun x=>f x+g x)=J a b f+J a b g := intervalIntegral.integral_add (h.intervalIntegrable _ _) (k.intervalIntegrable _ _)
lemma Js (h:Continuous f) (k:Continuous g) : J a b (fun x=>f x-g x)=J a b f-J a b g := intervalIntegral.integral_sub (h.intervalIntegrable _ _) (k.intervalIntegrable _ _)
lemma Jm : J a b (fun x=>c*f x)=c*J a b f := intervalIntegral.integral_const_mul _ _
lemma Jk : J a b (fun _=>c)=(b-a)*c := by simp [J]
lemma Ji : J a b (fun x=>x)=mass a b := by simp [J,mass]
lemma Je (h:∀x,f x=g x) : J a b f=J a b g := congrArg _ (funext h)
lemma Jl (l:a≤b) (f g:ℝ→ℝ) (e:∀x,a≤x→x≤b→f x≤g x) (h:Continuous f:=by fun_prop) (k:Continuous g:=by fun_prop) : J a b f≤J a b g := …  -- left out, as it's much like another proof
lemma Jd (h:∀x,HasDerivAt f (g x) x) (k:Continuous g) : J a b g=f b-f a := intervalIntegral.integral_eq_sub_of_hasDerivAt (fun x _=>h x) (k.intervalIntegrable _ _)
lemma Jw (l:a≤b) (m:c≤d) (F:ℝ→ℝ→ℝ) (h:Continuous fun p:ℝ×ℝ=>F p.1 p.2:=by fun_prop) : J a b (fun x=>J c d fun y=>F x y)=J c d fun y=>J a b fun x=>F x y := …  -- left out, as it's much like another proof
macro "jl" "at" h:ident : tactic => `(tactic|simp (disch:=fun_prop) only [Ja,Js,Jm,Jk,Ji] at $h:ident)
lemma mp (h:0≤a) (l:a<b) : 0< mass a b := by unfold mass; /-> ⊢ 0 < (b ^ 2 - a ^ 2) / 2 -/ nlinarith
lemma var (w f:ℝ→ℝ) (a b u:ℝ) (hw:Continuous w:=by fun_prop) (hf:Continuous f:=by fun_prop) : J a b (fun x=>w x*(f x-u)^2)=J a b (fun x=>w x*f x^2)-2*u*J a b (fun x=>w x*f x)+u^2*J a b w := by
  have h:J a b (fun x=>w x*(f x-u)^2)=J a b (fun x=>w x*f x^2-2*u*(w x*f x)+u^2*w x):=Je fun x=>by ring
  jl at h; /-> h : … = ((J a b fun x => w x * f x ^ 2) - 2 * u * J a b fun x => w x * f x) + u ^ 2 * J a b w -/ exact h
section
variable (hf:Continuous f) (hg:Continuous g) (D:∀x,HasDerivAt f (g x) x) (l:a<b)
include hf hg D l
lemma pz : (π/(b-a))^2*(J a b (fun x=>f x^2)-(b-a)⁻¹*J a b f^2)≤J a b fun x=>g x^2 := by
  have e:deriv f=g:=funext fun x=>(D x).deriv
  have p:=sub_pos.2 l
  --> p : 0 < b - a
  have h:=(expands_cosine_interval l (contDiff_one_iff_deriv.2 ⟨fun x=>(D x).differentiableAt,e ▸ hg⟩)).le (E:=(π/(b-a))^2) {0} (fun m hm=>by
    --> m : ℕ;  hm : m ∉ {0}  ⊢ (π / (b - a)) ^ 2 ≤ (↑m * π / (b - a)) ^ 2
    have:(1:ℝ)≤ m:=by simp at hm; /-> hm : ¬m = 0 -/ exact_mod_cast Nat.pos_of_ne_zero hm
    gcongr; /-> ⊢ π ≤ ↑m * π -/ nlinarith [pi_pos])
  --> h : ((π / (b - a)) ^ 2 * ∫ (x : ℝ) in Set.Ico a b, f x ^ 2) - ∑ m ∈ {0}, ((π / (b - a)) ^ 2 - (↑m * π / (b - a)) ^ 2) * (∫ (x : ℝ) in Set.Ico a b, cosineMode a b m x * f x) ^ 2 ≤ ∫ (x : ℝ) in Set.Ico a b, deriv f x ^ 2
  simp [cosineMode,e,integral_const_mul,mul_pow,sq_sqrt p.le,integral_Ico_eq_integral_Ioc] at h
  --> h : (π / (b - a)) ^ 2 * ∫ (x : ℝ) in Set.Ioc a b, f x ^ 2 ≤ (∫ (x : ℝ) in Set.Ioc a b, g x ^ 2) + (π / (b - a)) ^ 2 * ((b - a)⁻¹ * (∫ (a : ℝ) in Set.Ioc a b, f a) ^ 2)
  simp only [J,intervalIntegral.integral_of_le l.le]; /-> ⊢ (π / (b - a)) ^ 2 * (∫ (x : ℝ) in Set.Ioc a b, f x ^ 2 ∂volume - (b - a)⁻¹ * (∫ (x : ℝ) in Set.Ioc a b, f x ∂volume) ^ 2) ≤ ∫ (x : ℝ) in Set.Ioc a b, g x ^ 2 ∂volume -/ linarith
lemma pr (z:0≤a) : ∃u,kap a b*J a b (fun x=>x*(f x-u)^2)≤J a b fun x=>x*g x^2 := by
  have p:=sub_pos.2 l
  --> p : 0 < b - a
  have q:0<b:=by linarith
  unfold kap; split_ifs with e
  --> e : a = 0  ⊢ ∃ u, (1 / b ^ 2 * J a b fun x => x * (f x - u) ^ 2) ≤ J a b fun x => x * g x ^ 2
  · subst e; use f b
    --> l : 0 < b;  z : 0 ≤ 0;  p : 0 < b - 0
    --> ⊢ (1 / b ^ 2 * J 0 b fun x => x * (f x - f b) ^ 2) ≤ J 0 b fun x => x * g x ^ 2
    have h:=Jd (a:=0) (b:=b) (f:=fun x=>x^2*(f x-f b)^2) (g:=fun x=>2*(x*(f x-f b)^2)+2*(x^2*(f x-f b)*g x)) (fun x=>((hasDerivAt_pow 2 x).fun_mul (((D x).sub_const _).fun_pow 2)).congr_deriv (by simp;ring)) (by fun_prop)
    --> h : (J 0 b fun x => 2 * (x * (f x - f b) ^ 2) + 2 * (x ^ 2 * (f x - f b) * g x)) = b ^ 2 * (f b - f b) ^ 2 - 0 ^ 2 * (f 0 - f b) ^ 2
    have k:=Jl l.le (fun _=>0) (fun x=>x*(f x-f b)^2+2*(x^2*(f x-f b)*g x)+b^2*(x*g x^2)) fun x h k=>by
      --> x : ℝ;  h : 0 ≤ x;  k : x ≤ b
      --> ⊢ 0 ≤ x * (f x - f b) ^ 2 + 2 * (x ^ 2 * (f x - f b) * g x) + b ^ 2 * (x * g x ^ 2)
      have:x^2*(x*g x^2)≤b^2*(x*g x^2):=by gcongr
      linarith [mul_nonneg h (sq_nonneg (f x-f b+x*g x))]
    --> k : (J 0 b fun x => 0) ≤ J 0 b fun x => x * (f x - f b) ^ 2 + 2 * (x ^ 2 * (f x - f b) * g x) + b ^ 2 * (x * g x ^ 2)
    jl at h; jl at k
    --> h : ((2 * J 0 b fun x => x * (f x - f b) ^ 2) + 2 * J 0 b fun x => x ^ 2 * (f x - f b) * g x) = …
    --> k : (b - 0) * 0 ≤ ((J 0 b fun x => x * (f x - f b) ^ 2) + 2 * J 0 b fun x => x ^ 2 * (f x - f b) * g x) + b ^ 2 * J 0 b fun x => x * g x ^ 2
    rw [one_div,inv_mul_le_iff₀ (by positivity)]; /-> ⊢ (J 0 b fun x => x * (f x - f b) ^ 2) ≤ b ^ 2 * J 0 b fun x => x * g x ^ 2 -/ linarith
  --> e : ¬a = 0
  --> ⊢ ∃ u, (a / b * (π / (b - a)) ^ 2 * J a b fun x => x * (f x - u) ^ 2) ≤ J a b fun x => x * g x ^ 2
  · obtain ⟨u,hu⟩:∃u,u=J a b f/(b-a):=⟨_,rfl⟩
    use u
    --> ⊢ (a / b * (π / (b - a)) ^ 2 * J a b fun x => x * (f x - u) ^ 2) ≤ J a b fun x => x * g x ^ 2
    have v:=var (fun _=>1) f a b u
    --> v : (J a b fun x => 1 * (f x - u) ^ 2) = ((J a b fun x => 1 * f x ^ 2) - 2 * u * J a b fun x => 1 * f x) + u ^ 2 * J a b fun x => 1
    simp only [one_mul,Jk] at v
    --> v : (J a b fun x => (f x - u) ^ 2) = ((J a b fun x => f x ^ 2) - 2 * u * J a b fun x => f x) + u ^ 2 * ((b - a) * 1)
    have h:=pz hf hg D l
    --> h : (π / (b - a)) ^ 2 * ((J a b fun x => f x ^ 2) - (b - a)⁻¹ * J a b f ^ 2) ≤ J a b fun x => g x ^ 2
    rw [show J a b (fun x=>f x^2)-(b-a)⁻¹*J a b f^2=J a b (fun x=>(f x-u)^2) by rw [v,hu];field_simp;ring] at h
    --> h : ((π / (b - a)) ^ 2 * J a b fun x => (f x - u) ^ 2) ≤ J a b fun x => g x ^ 2
    have i:=Jl l.le (fun x=>x*(f x-u)^2) (fun x=>b*(f x-u)^2) fun x _ _=>by gcongr
    --> i : (J a b fun x => x * (f x - u) ^ 2) ≤ J a b fun x => b * (f x - u) ^ 2
    have j:=Jl l.le (fun x=>a*g x^2) (fun x=>x*g x^2) fun x _ _=>by gcongr
    --> j : (J a b fun x => a * g x ^ 2) ≤ J a b fun x => x * g x ^ 2
    jl at i; jl at j
    --> i : (J a b fun x => x * (f x - u) ^ 2) ≤ b * J a b fun x => (f x - u) ^ 2
    --> j : (a * J a b fun x => g x ^ 2) ≤ J a b fun x => x * g x ^ 2
    grw [i,←j,←h]; apply le_of_eq; /-> ⊢ a / b * (π / (b - a)) ^ 2 * (b * J a b fun x => (f x - u) ^ 2) = a * ((π / (b - a)) ^ 2 * J a b fun x => (f x - u) ^ 2) -/ field_simp
lemma fz (p q:ℝ) : 2*q*f b-2*p*f a-2*((q-p)/(b-a))*J a b f-(b-a)/2*(p^2+q^2)≤J a b fun x=>g x^2 := by
  have z:=sub_pos.2 l
  --> z : 0 < b - a
  obtain ⟨s,rfl⟩:∃s,q=p+s*(b-a):=⟨(q-p)/(b-a),by field_simp;/-> ⊢ q = p + (q - p) -/ ring⟩
  --> ⊢ 2 * (p + s * (b - a)) * f b - 2 * p * f a - 2 * ((p + s * (b - a) - p) / (b - a)) * J a b f - (b - a) / 2 * (p ^ 2 + (p + s * (b - a)) ^ 2) ≤ J a b fun x => g x ^ 2
  rw [show (p+s*(b-a)-p)/(b-a)=s by field_simp;/-> ⊢ p + s * (b - a) - p = s * (b - a) -/ ring]
  --> ⊢ … - 2 * s * J a b f - … ≤ J a b fun x => g x ^ 2
  have h:=Jd (a:=a) (b:=b) (f:=fun x=>(p+s*(x-a))*f x) (g:=fun x=>s*f x+(p+s*(x-a))*g x) (fun x=>(((((hasDerivAt_id' x).sub_const a).const_mul s).const_add p).fun_mul (D x)).congr_deriv (by ring)) (by fun_prop)
  --> h : (J a b fun x => s * f x + (p + s * (x - a)) * g x) = (p + s * (b - a)) * f b - (p + s * (a - a)) * f a
  have k:=Jl l.le (fun x=>2*((p+s*(x-a))*g x)-p^2-(2*p*s+s^2*(b-a))*(x-a)) (fun x=>g x^2) fun x h k=>by
    --> x : ℝ;  h : a ≤ x;  k : x ≤ b
    --> ⊢ 2 * ((p + s * (x - a)) * g x) - p ^ 2 - (2 * p * s + s ^ 2 * (b - a)) * (x - a) ≤ g x ^ 2
    linarith [sq_nonneg (g x-(p+s*(x-a))),mul_nonneg (sq_nonneg s) (mul_nonneg (sub_nonneg.2 h) (sub_nonneg.2 k))]
  --> k : (J a b fun x => 2 * ((p + s * (x - a)) * g x) - p ^ 2 - (2 * p * s + s ^ 2 * (b - a)) * (x - a)) ≤ J a b fun x => g x ^ 2
  jl at h; jl at k; unfold mass at k; /-> h : (s * J a b f + J a b fun x => (p + s * (x - a)) * g x) = (p + s * (b - a)) * f b - (p + s * (a - a)) * f a;  k : (2 * J a b fun x => (p + s * (x - a)) * g x) - (b - a) * p ^ 2 - (2 * p * s + s ^ 2 * (b - a)) * ((b ^ 2 - a ^ 2) / 2 - (b - a) * a) ≤ J a b fun x => g x ^ 2 -/ linarith
lemma fr (z:0≤a) (p q:ℝ) (o:a=0→p=0) : 2*q*f b-2*p*f a-2*((q-p)/mass a b)*J a b (fun x=>x*f x)-(ral a b*p^2+rbe a b*q^2)≤J a b fun x=>x*g x^2 := by
  have m:=mp z l
  --> m : 0 < mass a b
  have m2:0<b^2-a^2:=by nlinarith
  obtain ⟨s,t,rfl,rfl⟩:∃s t,p=s*a^2+t ∧ q=s*b^2+t:=⟨(q-p)/(b^2-a^2),p-(q-p)/(b^2-a^2)*a^2,by ring,by field_simp;/-> ⊢ q * (b ^ 2 - a ^ 2) = (q - p) * b ^ 2 + (p * (b ^ 2 - a ^ 2) - (q - p) * a ^ 2) -/ ring⟩
  --> ⊢ (2 * (s * b ^ 2 + t) * f b - 2 * (s * a ^ 2 + t) * f a - 2 * ((s * b ^ 2 + t - (s * a ^ 2 + t)) / mass a b) * J a b fun x => x * f x) - (ral a b * (s * a ^ 2 + t) ^ 2 + rbe a b * (s * b ^ 2 + t) ^ 2) ≤ J a b fun x => x * g x ^ 2
  rw [show (s*b^2+t-(s*a^2+t))/mass a b=2*s by unfold mass;field_simp;/-> ⊢ s * b ^ 2 + t - (s * a ^ 2 + t) = s * (b ^ 2 - a ^ 2) -/ ring]
  --> ⊢ (… - 2 * (2 * s) * J a b fun x => x * f x) - … ≤ J a b fun x => x * g x ^ 2
  have L:∀x,a≤x→HasDerivAt (fun x=>t^2*log x) (t^2*x⁻¹) x:=fun x h=>by
    --> x : ℝ;  h : a ≤ x  ⊢ HasDerivAt (fun x => t ^ 2 * log x) (t ^ 2 * x⁻¹) x
    rcases z.eq_or_lt with e|e
    --> e : 0 = a
    · subst e; have:t=0:=by simpa using o
      --> l : 0 < b;  z : 0 ≤ 0;  m : 0 < mass 0 b;  m2 : 0 < b ^ 2 - 0 ^ 2;  o : 0 = 0 → s * 0 ^ 2 + t = 0
      --> h : 0 ≤ x
      simpa [this] using hasDerivAt_const x (0:ℝ)
    --> e : 0 < a
    · exact (hasDerivAt_log (by linarith)).const_mul _
  have H:=fun x h=>(((((hasDerivAt_pow 2 x).const_mul s).add_const t).fun_mul (D x)).const_mul 2).fun_sub ((((hasDerivAt_pow 4 x).const_mul (s^2/4)).fun_add ((hasDerivAt_pow 2 x).const_mul (s*t))).fun_add (L x h))
  --> H : ∀ (x : ℝ), a ≤ x → HasDerivAt (fun i => 2 * ((s * i ^ 2 + t) * f i) - (s ^ 2 / 4 * i ^ 4 + s * t * i ^ 2 + t ^ 2 * log i)) (2 * (s * (↑2 * x ^ (2 - 1)) * f x + (s * x ^ 2 + t) * g x) - (s ^ 2 / 4 * (↑4 * x ^ (4 - 1)) + s * t * (↑2 * x ^ (2 - 1)) + t ^ 2 * x⁻¹)) x
  have k:_≤J a b (fun x=>x*g x^2+4*s*(x*f x)):=intervalIntegral.sub_le_integral_of_hasDeriv_right_of_le l.le (fun x h=>(H x h.1).continuousAt.continuousWithinAt) (fun x h=>(H x h.1.le).hasDerivWithinAt) (Continuous.integrableOn_Icc (by fun_prop)) (fun x h=>by
    --> x : ℝ;  h : x ∈ Set.Ioo a b
    --> ⊢ 2 * (s * (↑2 * x ^ (2 - 1)) * f x + (s * x ^ 2 + t) * g x) - (s ^ 2 / 4 * (↑4 * x ^ (4 - 1)) + s * t * (↑2 * x ^ (2 - 1)) + t ^ 2 * x⁻¹) ≤ x * g x ^ 2 + 4 * s * (x * f x)
    have:0<x:=z.trans_lt h.1
    rw [←sub_nonneg]
    --> ⊢ 0 ≤ x * g x ^ 2 + 4 * s * (x * f x) - (… - …)
    refine le_of_le_of_eq (show 0≤(x*g x-s*x^2-t)^2/x by positivity) ?_
    --> ⊢ (x * g x - s * x ^ 2 - t) ^ 2 / x = …
    norm_num; field_simp; /-> ⊢ (x * (g x - x * s) - t) ^ 2 = x ^ 2 * (g x ^ 2 + s * 4 * f x) - (x * 2 * (x * s * f x * 2 + g x * (x ^ 2 * s + t)) - (x ^ 2 * s * (x ^ 2 * s + t * 2) + t ^ 2)) -/ ring)
  --> k : 2 * ((s * b ^ 2 + t) * f b) - (s ^ 2 / 4 * b ^ 4 + s * t * b ^ 2 + t ^ 2 * log b) - (2 * ((s * a ^ 2 + t) * f a) - (s ^ 2 / 4 * a ^ 4 + s * t * a ^ 2 + t ^ 2 * log a)) ≤ J a b fun x => x * g x ^ 2 + 4 * s * (x * f x)
  have e:ral a b*(s*a^2+t)^2+rbe a b*(s*b^2+t)^2=s^2*(b^4-a^4)/2+s*t*(b^2-a^2)+(t^2-s^2*a^2*b^2)*(log b-log a):=by
    unfold ral rbe; split_ifs with e
    --> e : a = 0
    --> ⊢ (b ^ 2 * (log b - log a) / (b ^ 2 - a ^ 2) - 1 / 2) * (s * a ^ 2 + t) ^ 2 + 1 / 2 * (s * b ^ 2 + t) ^ 2 = …
    · subst e; have:t=0:=by simpa using o
      --> l : 0 < b;  z : 0 ≤ 0;  m : 0 < mass 0 b;  m2 : 0 < b ^ 2 - 0 ^ 2;  o : 0 = 0 → s * 0 ^ 2 + t = 0
      --> L : ∀ (x : ℝ), 0 ≤ x → HasDerivAt (fun x => t ^ 2 * log x) (t ^ 2 * x⁻¹) x;  H : ∀ (x : ℝ), 0 ≤ x → …
      --> k : … - (2 * ((s * 0 ^ 2 + t) * f 0) - (s ^ 2 / 4 * 0 ^ 4 + s * t * 0 ^ 2 + t ^ 2 * log 0)) ≤ J 0 b …
      --> ⊢ (b ^ 2 * (log b - log 0) / (b ^ 2 - 0 ^ 2) - 1 / 2) * (s * 0 ^ 2 + t) ^ 2 + 1 / 2 * (s * b ^ 2 + t) ^ 2 = s ^ 2 * (b ^ 4 - 0 ^ 4) / 2 + s * t * (b ^ 2 - 0 ^ 2) + (t ^ 2 - s ^ 2 * 0 ^ 2 * b ^ 2) * (log b - log 0)
      subst this; ring
    --> e : ¬a = 0
    --> ⊢ (b ^ 2 * (log b - log a) / (b ^ 2 - a ^ 2) - 1 / 2) * (s * a ^ 2 + t) ^ 2 + (1 / 2 - a ^ 2 * (log b - log a) / (b ^ 2 - a ^ 2)) * (s * b ^ 2 + t) ^ 2 = …
    · field_simp; /-> ⊢ (b ^ 2 * (log b - log a) * 2 - (b ^ 2 - a ^ 2)) * (a ^ 2 * s + t) ^ 2 + (b ^ 2 - a ^ 2 - (log b - log a) * a ^ 2 * 2) * (b ^ 2 * s + t) ^ 2 = (b ^ 2 - a ^ 2) * (s * (s * (b ^ 4 - a ^ 4) + (b ^ 2 - a ^ 2) * 2 * t) + (log b - log a) * 2 * (t ^ 2 - b ^ 2 * a ^ 2 * s ^ 2)) -/ ring
  have i:a^2*b^2*(log b-log a)≤(b^4-a^4)/4:=by
    rcases z.eq_or_lt with e|e
    --> e : 0 = a
    · subst e; simp; positivity
    --> e : 0 < a
    have b0:=e.trans l
    --> b0 : 0 < b
    have h:=self_le_sinh_iff.2 (log_nonneg (show 1≤(b/a)^2 from one_le_pow₀ ((one_le_div e).2 l.le)))
    --> h : log ((b / a) ^ 2) ≤ sinh (log ((b / a) ^ 2))
    rw [sinh_log (by positivity),log_pow,log_div b0.ne' e.ne'] at h
    --> h : ↑2 * (log b - log a) ≤ ((b / a) ^ 2 - ((b / a) ^ 2)⁻¹) / 2
    push_cast at h; field_simp at h; /-> h : 2 ^ 2 * (log b - log a) * b ^ 2 * a ^ 2 ≤ b ^ 4 - a ^ 4 -/ linarith
  jl at k; /-> k : … ≤ (J a b fun x => x * g x ^ 2) + 4 * s * J a b fun x => x * f x -/ linarith [mul_le_mul_of_nonneg_left i (sq_nonneg s)]
end
def I (a b c d:ℝ) (F:ℝ→ℝ→ℝ) := J a b fun r=>r*J c d fun z=>F r z
macro "C2 " f:term:max : term => `(Continuous fun p:ℝ×ℝ=>$f p.1 p.2)
variable {F G H:ℝ→ℝ→ℝ}
lemma Ia (h:C2 F) (k:C2 G) : I a b c d (fun r z=>F r z+G r z)=I a b c d F+I a b c d G := by simp (disch:=fun_prop) only [I,Ja,mul_add]
lemma Is (h:C2 F) (k:C2 G) : I a b c d (fun r z=>F r z-G r z)=I a b c d F-I a b c d G := by simp (disch:=fun_prop) only [I,Js,mul_sub]
lemma Im (t:ℝ) : I a b c d (fun r z=>t*F r z)=t*I a b c d F := by
  unfold I; rw [←Jm]; exact Je fun x=>by rw [Jm];ring
lemma Ik (t:ℝ) : I a b c d (fun _ _=>t)=mass a b*(d-c)*t := by
  simp only [I,Jk]; rw [Je (fun x=>mul_comm x _),Jm,Ji];/-> ⊢ (d - c) * t * mass a b = mass a b * (d - c) * t -/ ring
lemma Iw (l:a≤b) (m:c≤d) (F:ℝ→ℝ→ℝ) (h:C2 F:=by fun_prop) : I a b c d F=J c d fun z=>J a b fun r=>r*F r z := by
  rw [←Jw l m (fun r z=>r*F r z)]; /-> ⊢ I a b c d F = J a b fun x => J c d fun y => x * F x y -/ simp only [I,Jm]
lemma Il (z:0≤a) (l:a≤b) (m:c≤d) (F G:ℝ→ℝ→ℝ) (e:∀r z,a≤ r→ r≤b→c≤z→z≤d→F r z≤G r z) (h:C2 F:=by fun_prop) (k:C2 G:=by fun_prop) : I a b c d F≤I a b c d G := by
  exact Jl l (fun r=>r*J c d fun z=>F r z) (fun r=>r*J c d fun z=>G r z) fun r p q=>mul_le_mul_of_nonneg_left (Jl m (fun z=>F r z) (fun z=>G r z) fun z=>e r z p q) (z.trans p)
macro "il" "at" h:ident : tactic => `(tactic|simp (disch:=fun_prop) only [Ia,Is,Im,Ik] at $h:ident)
section
variable (hF:C2 F) (hG:C2 G) (z:0≤a) (l:a<b) (m:c<d) {u:ℝ} (hu:I a b c d F=mass a b*(d-c)*u)
include hF hG z l m hu
lemma Fr (D:∀r z,HasDerivAt (F · z) (G r z) r) (p q:ℝ) (o:a=0→p=0) : 2*q*J c d (F b)-2*p*J c d (F a)-(d-c)*(2*(q-p)*u+ral a b*p^2+rbe a b*q^2)≤I a b c d fun r z=>G r z^2 := by
  have h:=Jl m.le _ _ (fun y _ _=>fr (f:=(F · y)) (g:=(G · y)) (by fun_prop) (by fun_prop) (D · y) l z p q o)
  --> h : (J c d fun y => (2 * q * F b y - 2 * p * F a y - 2 * ((q - p) / mass a b) * J a b fun x => x * F x y) - (ral a b * p ^ 2 + rbe a b * q ^ 2)) ≤ J c d fun y => J a b fun x => x * G x y ^ 2
  jl at h
  --> h : (2 * q * J c d (F b) - 2 * p * J c d (F a) - 2 * ((q - p) / mass a b) * J c d fun x => J a b fun x_1 => x_1 * F x_1 x) - (ral a b * ((d - c) * p ^ 2) + rbe a b * ((d - c) * q ^ 2)) ≤ …
  rw [←Iw l.le m.le F,←Iw l.le m.le (fun r z=>G r z^2),hu] at h
  --> h : … - 2 * ((q - p) / mass a b) * (mass a b * (d - c) * u) - … ≤ I a b c d fun r z => G r z ^ 2
  have:=mp z l
  --> this : 0 < mass a b
  refine le_of_eq_of_le ?_ h; field_simp; /-> ⊢ 2 * (q * J c d (F b) - p * J c d (F a)) - (d - c) * (2 * (q - p) * u + p ^ 2 * ral a b + q ^ 2 * rbe a b) = 2 * (q * J c d (F b) - p * J c d (F a) - (d - c) * (q - p) * u) - (d - c) * (p ^ 2 * ral a b + q ^ 2 * rbe a b) -/ ring
lemma Fz (D:∀r z,HasDerivAt (F r) (G r z) z) (p q:ℝ) : 2*q*J a b (fun r=>r*F r d)-2*p*J a b (fun r=>r*F r c)-mass a b*(2*(q-p)*u+(d-c)/2*p^2+(d-c)/2*q^2)≤I a b c d fun r z=>G r z^2 := by
  have h:=Jl l.le (fun r=>2*q*(r*F r d)-2*p*(r*F r c)-2*((q-p)/(d-c))*(r*J c d fun z=>F r z)-(d-c)/2*(p^2+q^2)*r) (fun r=>r*J c d fun z=>G r z^2) fun r h _=>by
    --> r : ℝ;  h : a ≤ r;  x✝ : r ≤ b
    --> ⊢ 2 * q * (r * F r d) - 2 * p * (r * F r c) - 2 * ((q - p) / (d - c)) * (r * J c d fun z => F r z) - (d - c) / 2 * (p ^ 2 + q ^ 2) * r ≤ r * J c d fun z => G r z ^ 2
    linarith [mul_le_mul_of_nonneg_left (fz (f:=fun z=>F r z) (g:=fun z=>G r z) (by fun_prop) (by fun_prop) (D r) m p q) (z.trans h)]
  --> h : (J a b fun r => 2 * q * (r * F r d) - 2 * p * (r * F r c) - 2 * ((q - p) / (d - c)) * (r * J c d fun z => F r z) - (d - c) / 2 * (p ^ 2 + q ^ 2) * r) ≤ J a b fun r => r * J c d fun z => G r z ^ 2
  jl at h; unfold I at hu; rw [hu] at h
  --> hu : (J a b fun r => r * J c d fun z => F r z) = mass a b * (d - c) * u
  --> h : ((2 * q * J a b fun x => x * F x d) - 2 * p * J a b fun x => x * F x c) - 2 * ((q - p) / (d - c)) * (mass a b * (d - c) * u) - J a b (HMul.hMul ((d - c) / 2 * (p ^ 2 + q ^ 2))) ≤ …
  have:=sub_pos.2 m
  --> this : 0 < d - c
  refine le_of_eq_of_le ?_ h
  --> ⊢ … = ((2 * q * J a b fun x => x * F x d) - 2 * p * J a b fun x => x * F x c) - 2 * ((q - p) / (d - c)) * (mass a b * (d - c) * u) - J a b (HMul.hMul ((d - c) / 2 * (p ^ 2 + q ^ 2)))
  try rw [show J a b (HMul.hMul ((d-c)/2*(p^2+q^2)))=_ from Jm (f:=fun x=>x),Ji]
  --> ⊢ … = … - (d - c) / 2 * (p ^ 2 + q ^ 2) * mass a b
  field_simp; /-> ⊢ 2 ^ 2 * ((q * J a b fun r => r * F r d) - p * J a b fun r => r * F r c) - mass a b * (2 ^ 2 * (q - p) * u + p ^ 2 * (d - c) + q ^ 2 * (d - c)) = 2 ^ 2 * (((q * J a b fun r => r * F r d) - p * J a b fun r => r * F r c) - mass a b * (q - p) * u) - mass a b * (d - c) * (p ^ 2 + q ^ 2) -/ ring
lemma poin (hH:C2 H) (D:∀r z,HasDerivAt (F · z) (G r z) r) (E:∀r z,HasDerivAt (F r) (H r z) z) : min (kap a b) ((π/(d-c))^2)*I a b c d (fun r z=>(F r z-u)^2)≤I a b c d (fun r z=>G r z^2)+I a b c d fun r z=>H r z^2 := by
  have M:=mp z l
  --> M : 0 < mass a b
  have Z:=sub_pos.2 m
  --> Z : 0 < d - c
  have b0:=z.trans_lt l
  --> b0 : 0 < b
  have k0:0≤kap a b:=by unfold kap;/-> ⊢ 0 ≤ if a = 0 then 1 / b ^ 2 else a / b * (π / (b - a)) ^ 2 -/ split_ifs <;> positivity
  obtain ⟨v,hv,ev⟩:∃v:ℝ→ℝ,Continuous v∧∀r,J c d (fun z=>F r z)=(d-c)*v r:=⟨fun r=>J c d (fun z=>F r z)/(d-c),by fun_prop,fun r=>by field_simp⟩
  obtain ⟨w,hw,ew⟩:∃w:ℝ→ℝ,Continuous w∧∀y,J a b (fun r=>r*F r y)=mass a b*w y:=⟨fun y=>J a b (fun r=>r*F r y)/mass a b,by fun_prop,fun r=>by field_simp⟩
  have A:(π/(d-c))^2*I a b c d (fun r y=>(F r y-v r)^2)≤I a b c d fun r z=>H r z^2:=by
    unfold I; rw [←Jm]; refine Jl l.le _ _ fun r h _=>?_
    --> r : ℝ;  h : a ≤ r;  x✝ : r ≤ b
    --> ⊢ (π / (d - c)) ^ 2 * (r * J c d fun z => (fun r y => (F r y - v r) ^ 2) r z) ≤ r * J c d fun z => (fun r z => H r z ^ 2) r z
    have p:=pz (f:=fun z=>F r z) (g:=fun z=>H r z) (by fun_prop) (by fun_prop) (E r) m
    --> p : (π / (d - c)) ^ 2 * ((J c d fun x => F r x ^ 2) - (d - c)⁻¹ * (J c d fun z => F r z) ^ 2) ≤ J c d fun x => H r x ^ 2
    have q:=var (fun _=>1) (fun z=>F r z) c d (v r)
    --> q : (J c d fun x => 1 * (F r x - v r) ^ 2) = ((J c d fun x => 1 * F r x ^ 2) - 2 * v r * J c d fun x => 1 * F r x) + v r ^ 2 * J c d fun x => 1
    simp only [one_mul,Jk,ev] at q p
    --> q : (J c d fun x => (F r x - v r) ^ 2) = (J c d fun x => F r x ^ 2) - 2 * v r * ((d - c) * v r) + v r ^ 2 * ((d - c) * 1)
    --> p : (π / (d - c)) ^ 2 * ((J c d fun x => F r x ^ 2) - (d - c)⁻¹ * ((d - c) * v r) ^ 2) ≤ J c d fun x => H r x ^ 2
    beta_reduce; rw [q]; refine le_of_eq_of_le ?_ (mul_le_mul_of_nonneg_left p (z.trans h)); field_simp; /-> ⊢ r * ((J c d fun x => F r x ^ 2) - (d - c) * 2 * v r ^ 2 + (d - c) * v r ^ 2) = r * ((J c d fun x => F r x ^ 2) - (d - c) * v r ^ 2) -/ ring
  have B:kap a b*I a b c d (fun r y=>(F r y-w y)^2)≤I a b c d fun r z=>G r z^2:=by
    rw [Iw l.le m.le _,Iw l.le m.le _,←Jm]; refine Jl m.le _ _ fun y _ _=>?_
    --> y : ℝ;  x✝¹ : c ≤ y;  x✝ : y ≤ d
    --> ⊢ (kap a b * J a b fun r => r * (F r y - w y) ^ 2) ≤ J a b fun r => r * G r y ^ 2
    obtain ⟨t,p⟩:=pr (f:=(F · y)) (g:=(G · y)) (by fun_prop) (by fun_prop) (D · y) l z
    --> t : ℝ;  p : (kap a b * J a b fun x => x * (F x y - t) ^ 2) ≤ J a b fun x => x * G x y ^ 2
    refine (mul_le_mul_of_nonneg_left ?_ k0).trans p
    --> ⊢ (J a b fun r => r * (F r y - w y) ^ 2) ≤ J a b fun x => x * (F x y - t) ^ 2
    rw [var (fun r=>r) (F · y) a b t,var (fun r=>r) (F · y) a b (w y),ew,Ji]
    --> ⊢ (J a b fun x => x * F x y ^ 2) - 2 * w y * (mass a b * w y) + w y ^ 2 * mass a b ≤ (J a b fun x => x * F x y ^ 2) - 2 * t * (mass a b * w y) + t ^ 2 * mass a b
    linarith [mul_nonneg M.le (sq_nonneg (t-w y))]
  have w0:J c d w=(d-c)*u:=by
    rw [Iw l.le m.le F] at hu; simp only [ew,Jm] at hu; apply mul_left_cancel₀ M.ne'; /-> hu : mass a b * J c d w = mass a b * (d - c) * u  ⊢ mass a b * J c d w = mass a b * ((d - c) * u) -/ linarith
  have e1:I a b c d (fun r y=>(v r-u)*(F r y-v r-w y+u))=0:=by
    have:∀r,J c d (fun y=>F r y-v r-w y+u)=0:=fun r=>by simp (disch:=fun_prop) only [Ja,Js,Jk,ev,w0];/-> r : ℝ  ⊢ (d - c) * v r - (d - c) * v r - (d - c) * u + (d - c) * u = 0 -/ ring
    simp only [I,Jm,this,mul_zero,Jk]
  have e2:I a b c d (fun r y=>(v r-u)*(F r y-v r))=0:=by
    simp (disch:=fun_prop) only [I,Jm,Js,ev,sub_self,mul_zero,Jk]
  have C:=Il z l.le m.le (fun r y=>(F r y-u)^2+2*((v r-u)*(F r y-v r-w y+u))) (fun r y=>(F r y-v r)^2+(F r y-w y)^2+2*((v r-u)*(F r y-v r))) fun r y _ _ _ _=>by linarith [sq_nonneg (F r y-v r-w y+u)]
  --> C : (I a b c d fun r y => (F r y - u) ^ 2 + 2 * ((v r - u) * (F r y - v r - w y + u))) ≤ I a b c d fun r y => (F r y - v r) ^ 2 + (F r y - w y) ^ 2 + 2 * ((v r - u) * (F r y - v r))
  have n1:=Il z l.le m.le (fun _ _=>0) (fun r y=>(F r y-v r)^2) (by intros;/-> a✝³ : a ≤ r✝;  a✝² : r✝ ≤ b;  a✝¹ : c ≤ z✝;  a✝ : z✝ ≤ d  ⊢ 0 ≤ (F r✝ z✝ - v r✝) ^ 2 -/ positivity)
  --> n1 : (I a b c d fun x x_1 => 0) ≤ I a b c d fun r y => (F r y - v r) ^ 2
  have n2:=Il z l.le m.le (fun _ _=>0) (fun r y=>(F r y-w y)^2) (by intros;/-> a✝³ : a ≤ r✝;  a✝² : r✝ ≤ b;  a✝¹ : c ≤ z✝;  a✝ : z✝ ≤ d  ⊢ 0 ≤ (F r✝ z✝ - w z✝) ^ 2 -/ positivity)
  --> n2 : (I a b c d fun x x_1 => 0) ≤ I a b c d fun r y => (F r y - w y) ^ 2
  rw [Ik,mul_zero] at n1 n2
  --> n1 : 0 ≤ I a b c d fun r y => (F r y - v r) ^ 2;  n2 : 0 ≤ I a b c d fun r y => (F r y - w y) ^ 2
  il at C; rw [e1,e2] at C
  --> C : (I a b c d fun r z => (F r z - u) ^ 2) + 2 * 0 ≤ ((I a b c d fun r z => (F r z - v r) ^ 2) + I a b c d fun r z => (F r z - w z) ^ 2) + 2 * 0
  linarith [mul_le_mul_of_nonneg_left C (le_min k0 (sq_nonneg (π/(d-c)))),mul_le_mul_of_nonneg_right (min_le_right (kap a b) ((π/(d-c))^2)) n1,mul_le_mul_of_nonneg_right (min_le_left (kap a b) ((π/(d-c))^2)) n2]
end
lemma JS {ι} (s:Finset ι) (f:ι→ℝ→ℝ) (h:∀i,Continuous (f i)) : J a b (fun x=>∑i∈s,f i x)=∑i∈s,J a b (f i) := intervalIntegral.integral_finsetSum fun i _=>(h i).intervalIntegrable _ _
lemma Jg (r:ℕ→ℝ) (n) (h:Continuous f) : ∑i∈range n,J (r i) (r (i+1)) f=J (r 0) (r n) f := intervalIntegral.sum_integral_adjacent_intervals fun _ _=>h.intervalIntegrable _ _
lemma Ig (r z:ℕ→ℝ) (n m) (h:C2 F) : ∑i∈range n,∑j∈range m,I (r i) (r (i+1)) (z j) (z (j+1)) F=I (r 0) (r n) (z 0) (z m) F := by
  unfold I; rw [←Jg r n (by fun_prop)]; refine sum_congr rfl fun i _=>?_
  --> i : ℕ;  x✝ : i ∈ range n
  --> ⊢ (∑ j ∈ range m, J (r i) (r (i + 1)) fun r => r * J (z j) (z (j + 1)) fun z => F r z) = J (r i) (r (i + 1)) fun r => r * J (z 0) (z m) fun z => F r z
  rw [←JS _ _ (by intro;fun_prop)]; /-> ⊢ (J (r i) (r (i + 1)) fun x => ∑ i ∈ range m, x * J (z i) (z (i + 1)) fun z => F x z) = … -/ exact Je fun x=>by rw [←mul_sum,Jg z m (by fun_prop)]
def aff (A:ℕ→ℝ) (a b c d r z:ℝ) := A 0+A 1*(r^2-(a^2+b^2)/2)+A 2*(z-(c+d)/2)
lemma subcell (hF:C2 F) (hG:C2 G) (z:0≤a) (l:a≤b) (m:c≤d) (A:ℕ→ℝ) (K L u:ℝ) (h:∀r z,a≤ r→ r≤b→c≤z→z≤d→aff A a b c d r z≤G r z) (k:subv (A 0) (dev (A 1) (A 2) a b c d) K L 1<1) : mass a b*(d-c)*subv (A 0) (dev (A 1) (A 2) a b c d) K L 0*u^2≤I a b c d fun r z=>G r z*F r z^2+K*(F r z-u)^2-2*L*u*(F r z-u) := by
  set D:=dev (A 1) (A 2) a b c d
  --> ⊢ mass a b * (d - c) * subv (A 0) D K L 0 * u ^ 2 ≤ …
  have p:0<K+A 0-D:=by by_contra n; simp only [subv,if_neg n] at k; /-> n : ¬0 < K + A 0 - D;  k : (if 1 = 0 then A 0 - (|A 0 - L| + D) ^ 2 / (K + A 0 - D) else ↑1) < 1  ⊢ False -/ simp at k
  obtain ⟨S,hS⟩:∃S,S=(|A 0-L|+D)^2/(K+A 0-D):=⟨_,rfl⟩
  refine le_of_eq_of_le ?_ (Il z l m (fun r z=>u^2*(A 0+A 1*(r^2-(a^2+b^2)/2)+A 2*(z-(c+d)/2)-S)) _ fun r y h1 h2 h3 h4=>?_)
  --> ⊢ … = I a b c d fun r z => u ^ 2 * (A 0 + A 1 * (r ^ 2 - (a ^ 2 + b ^ 2) / 2) + A 2 * (z - (c + d) / 2) - S)
  · have e:I a b c d (fun r _=>r^2)=(d-c)*((b^4-a^4)/4):=by
      simp only [I,Jk]; rw [Je (g:=fun r=>(d-c)*r^3) (fun r=>by ring),Jm]; /-> ⊢ ((d - c) * J a b fun r => r ^ 3) = (d - c) * ((b ^ 4 - a ^ 4) / 4) -/ norm_num [J]
    --> e : (I a b c d fun r x => r ^ 2) = (d - c) * ((b ^ 4 - a ^ 4) / 4)
    have f:I a b c d (fun _ z=>z)=mass c d*mass a b:=by simp only [I,Ji];/-> ⊢ (J a b fun r => r * mass c d) = mass c d * mass a b -/ rw [Je (fun x=>mul_comm x _),Jm,Ji]
    --> f : (I a b c d fun x z => z) = mass c d * mass a b
    simp (disch:=fun_prop) only [Ia,Is,Im,Ik,e,f,subv,if_true,←hS,mass]; /-> ⊢ (b ^ 2 - a ^ 2) / 2 * (d - c) * (A 0 - S) * u ^ 2 = u ^ 2 * ((b ^ 2 - a ^ 2) / 2 * (d - c) * A 0 + A 1 * ((d - c) * ((b ^ 4 - a ^ 4) / 4) - (b ^ 2 - a ^ 2) / 2 * (d - c) * ((a ^ 2 + b ^ 2) / 2)) + A 2 * ((d ^ 2 - c ^ 2) / 2 * ((b ^ 2 - a ^ 2) / 2) - (b ^ 2 - a ^ 2) / 2 * (d - c) * ((c + d) / 2)) - (b ^ 2 - a ^ 2) / 2 * (d - c) * S) -/ ring
  --> r y : ℝ;  h1 : a ≤ r;  h2 : r ≤ b;  h3 : c ≤ y;  h4 : y ≤ d
  --> ⊢ u ^ 2 * (A 0 + A 1 * (r ^ 2 - (a ^ 2 + b ^ 2) / 2) + A 2 * (y - (c + d) / 2) - S) ≤ G r y * F r y ^ 2 + K * (F r y - u) ^ 2 - 2 * L * u * (F r y - u)
  have v:=h r y h1 h2 h3 h4
  --> v : aff A a b c d r y ≤ G r y
  have e:|aff A a b c d r y-A 0|≤D:=by
    rw [aff,add_assoc,add_sub_cancel_left]; refine (abs_add_le _ _).trans ?_
    --> ⊢ |A 1 * (r ^ 2 - (a ^ 2 + b ^ 2) / 2)| + |A 2 * (y - (c + d) / 2)| ≤ D
    simp only [abs_mul,D,dev,mass]; /-> ⊢ |A 1| * |r ^ 2 - (a ^ 2 + b ^ 2) / 2| + |A 2| * |y - (c + d) / 2| ≤ |A 1| * ((b ^ 2 - a ^ 2) / 2) + |A 2| * ((d - c) / 2) -/ gcongr <;> rw [abs_le] <;> constructor <;> nlinarith only [z,h1,h2,h3,h4]
  change u^2*(aff A a b c d r y-S)≤_
  --> ⊢ u ^ 2 * (aff A a b c d r y - S) ≤ G r y * F r y ^ 2 + K * (F r y - u) ^ 2 - 2 * L * u * (F r y - u)
  generalize aff A a b c d r y=V at *
  --> V : ℝ;  v : V ≤ G r y;  e : |V - A 0| ≤ D
  --> ⊢ u ^ 2 * (V - S) ≤ G r y * F r y ^ 2 + K * (F r y - u) ^ 2 - 2 * L * u * (F r y - u)
  have q:(V-L)^2≤S*(K+A 0-D):=by
    rw [hS,div_mul_cancel₀ _ p.ne',←sq_abs]; gcongr; /-> ⊢ |V - L| ≤ |A 0 - L| + D -/ linarith [abs_sub_le V (A 0) L]
  have t:0≤(K+A 0-D)*(F r y-u)^2+2*(V-L)*u*(F r y-u)+S*u^2:=by
    apply nonneg_of_mul_nonneg_right _ p
    --> ⊢ 0 ≤ (K + A 0 - D) * ((K + A 0 - D) * (F r y - u) ^ 2 + 2 * (V - L) * u * (F r y - u) + S * u ^ 2)
    linarith [sq_nonneg ((K+A 0-D)*(F r y-u)+(V-L)*u),mul_le_mul_of_nonneg_right q (sq_nonneg u)]
  linarith [mul_le_mul_of_nonneg_right v (sq_nonneg (F r y)),mul_le_mul_of_nonneg_right (abs_le.1 e).1 (sq_nonneg (F r y-u))]
lemma chain (n:ℕ) (B u α β t T k:ℕ→ℝ) (M:ℝ) (ht:∀i<n,0<t i)
 (h:∀i<n,∀p q,(i=0→p=0)→2*q*B (i+1)-2*p*B i-M*(2*(q-p)*u i+α i*p^2+β i*q^2)≤T i)
 (hk:∀i<n,k i=0∨k i=1/(β i/t i+if i+1<n then α (i+1)/t (i+1) else 0)) (un:u n=0) (e:k (n-1)*B n=0) : ∑i∈range n,M*k i*(u (i+1)-u i)^2≤∑i∈range n,t i*T i := by
  let p:=fun i=>if i=0 then 0 else k (i-1)*(u i-u (i-1))
  let Q:=fun i=>2*p i*B i-M*(2*p i*u i-(if i<n then α i/t i else 0)*p i^2)
  have H:∀i∈range n,M*k i*(u (i+1)-u i)^2+(Q (i+1)-Q i)≤t i*T i:=fun i hi=>by
    --> i : ℕ;  hi : i ∈ range n  ⊢ M * k i * (u (i + 1) - u i) ^ 2 + (Q (i + 1) - Q i) ≤ t i * T i
    rw [mem_range] at hi
    --> hi : i < n
    have t0:=ht i hi
    --> t0 : 0 < t i
    refine le_of_eq_of_le ?_ (mul_le_mul_of_nonneg_left (h i hi (p i/t i) (p (i+1)/t i) (by rintro rfl;simp [p])) t0.le)
    --> ⊢ … = t i * (2 * (p (i + 1) / t i) * B (i + 1) - 2 * (p i / t i) * B i - M * (2 * (p (i + 1) / t i - p i / t i) * u i + α i * (p i / t i) ^ 2 + β i * (p (i + 1) / t i) ^ 2))
    have K:k i^2*(β i/t i+if i+1<n then α (i+1)/t (i+1) else 0)=k i:=by
      have:∀x:ℝ,(1/x)^2*x=1/x:=fun x=>by by_cases h:x=0; simp [h]; /-> x : ℝ;  h : ¬x = 0  ⊢ (1 / x) ^ 2 * x = 1 / x -/ field_simp
      rcases hk i hi with e|e <;> rw [e]
      --> e : k i = 0  ⊢ 0 ^ 2 * (β i / t i + if i + 1 < n then α (i + 1) / t (i + 1) else 0) = 0
      simp; /-> e : k i = 1 / (β i / t i + if i + 1 < n then α (i + 1) / t (i + 1) else 0)  ⊢ (1 / …) ^ 2 * (β i / t i + if i + 1 < n then α (i + 1) / t (i + 1) else 0) = 1 / (β i / t i + if i + 1 < n then α (i + 1) / t (i + 1) else 0) -/ exact this _
    have P:p (i+1)=k i*(u (i+1)-u i):=by simp [p]
    trans 2*p (i+1)*B (i+1)-2*p i*B i-M*(2*(p (i+1)-p i)*u i+α i/t i*p i^2+β i/t i*p (i+1)^2)
    --> ⊢ … = 2 * p (i + 1) * B (i + 1) - 2 * p i * B i - M * (2 * (p (i + 1) - p i) * u i + α i / t i * p i ^ 2 + β i / t i * p (i + 1) ^ 2)
    · simp only [Q,if_pos hi]; rw [P]; linear_combination M*(u (i+1)-u i)^2*K
    --> ⊢ 2 * p (i + 1) * B (i + 1) - 2 * p i * B i - M * (2 * (p (i + 1) - p i) * u i + α i / t i * p i ^ 2 + β i / t i * p (i + 1) ^ 2) = …
    · field_simp
  have S:=sum_le_sum H
  --> S : ∑ i ∈ range n, (M * k i * (u (i + 1) - u i) ^ 2 + (Q (i + 1) - Q i)) ≤ ∑ i ∈ range n, t i * T i
  have q0:Q 0=0:=by simp [Q,p]
  have qn:Q n=0:=by rcases mul_eq_zero.1 e with e|e <;> simp [Q,p,un,e]
  rw [sum_add_distrib,sum_range_sub Q] at S; /-> S : ∑ x ∈ range n, M * k x * (u (x + 1) - u x) ^ 2 + (Q n - Q 0) ≤ ∑ i ∈ range n, t i * T i -/ linarith
def cy (r z t:ℝ) : Space := (r*cos t) • unit 0+(r*sin t) • unit 1+z • unit 2
@[simp] lemma cy0 (r z t) : cy r z t 0=r*cos t := by simp [cy,unit]
@[simp] lemma cy1 (r z t) : cy r z t 1=r*sin t := by simp [cy,unit]
@[simp] lemma cy2 (r z t) : cy r z t 2=z := by simp [cy,unit]
def sg (x:Space) := x 0^2+x 1^2
@[fun_prop] lemma sgc : Continuous sg := by unfold sg;fun_prop
@[simp] lemma cys (r z t) : sg (cy r z t)=r^2 := by simp [sg,mul_pow,←mul_add]
lemma cyl {f:Space→ℝ} (h:Integrable f) : ∫x,f x=∫r in Set.Ioi 0,r*J (-π) π fun t=>∫z,f (cy r z t) := by
  let e:Space≃ᵐ(ℝ×ℝ)×ℝ:=(MeasurableEquiv.toLp 2 (Fin 3→ℝ)).symm.trans ((MeasurableEquiv.piFinSuccAbove (fun _=>ℝ) 2).trans (((MeasurableEquiv.refl ℝ).prodCongr MeasurableEquiv.finTwoArrow).trans MeasurableEquiv.prodComm))
  have m:MeasurePreserving e volume volume:=((Measure.measurePreserving_swap.comp ((MeasurePreserving.id volume).prod (volume_preserving_finTwoArrow ℝ))).comp (volume_preserving_piFinSuccAbove (fun _:Fin 3=>ℝ) 2)).comp (PiLp.volume_preserving_ofLp (Fin 3))
  have E:∀p z,e.symm (polarCoord.symm p,z)=cy p.1 z p.2:=fun p z=>by
    --> p : ℝ × ℝ;  z : ℝ  ⊢ e.symm (↑polarCoord.symm p, z) = cy p.1 z p.2
    apply e.injective; rw [e.apply_symm_apply]
    --> ⊢ (↑polarCoord.symm p, z) = e (cy p.1 z p.2)
    change _=((cy p.1 z p.2 0,cy p.1 z p.2 1),cy p.1 z p.2 2); /-> ⊢ (↑polarCoord.symm p, z) = (((cy p.1 z p.2).ofLp 0, (cy p.1 z p.2).ofLp 1), (cy p.1 z p.2).ofLp 2) -/ simp
  have i:Integrable (fun p=>f (e.symm p)) (volume.prod volume):=m.symm.integrable_comp_of_integrable h
  have j:=(integrableOn_image_iff_integrableOn_abs_det_fderiv_smul volume polarCoord.open_target.measurableSet (fun p _=>(hasFDerivAt_polarCoord_symm p).hasFDerivWithinAt) polarCoord.symm.injOn _).1 i.integral_prod_left.integrableOn
  --> j : IntegrableOn (fun x => |(fderivPolarCoordSymm x).det| • ∫ (y : ℝ), f (e.symm (↑polarCoord.symm x, y))) polarCoord.target volume
  have k:IntegrableOn (fun p:ℝ×ℝ=>p.1*∫z,f (cy p.1 z p.2)) (Set.Ioi 0×ˢSet.Ioo (-π) π) (volume.prod volume):=j.congr_fun (fun p hp=>by simp only [E,det_fderivPolarCoordSymm,abs_of_pos (show 0<p.1 from hp.1),smul_eq_mul]) polarCoord.open_target.measurableSet
  rw [←m.symm.integral_comp']
  --> ⊢ ∫ (x : (ℝ × ℝ) × ℝ), f (e.symm x) = ∫ (r : ℝ) in Set.Ioi 0, r * J (-π) π fun t => ∫ (z : ℝ), f (cy r z t)
  refine (integral_prod _ i).trans ?_
  --> ⊢ ∫ (x : ℝ × ℝ) (y : ℝ), f (e.symm (x, y)) = …
  rw [←integral_comp_polarCoord_symm]; simp only [E]
  --> ⊢ ∫ (p : ℝ × ℝ) in polarCoord.target, p.1 • ∫ (y : ℝ), f (cy p.1 y p.2) = …
  refine (setIntegral_prod _ k).trans ?_
  --> ⊢ ∫ (x : ℝ) in Set.Ioi 0, ∫ (y : ℝ) in Set.Ioo (-π) π, (x, y).1 * ∫ (z : ℝ), f (cy (x, y).1 z (x, y).2) = …
  simp only [integral_const_mul,J,intervalIntegral.integral_of_le (neg_le_self pi_pos.le),integral_Ioc_eq_integral_Ioo]
end W
end
end

-- Module B
section
noncomputable section
namespace W
open QM Numerics Finset Real
def ons (w s z:ℝ) := ∑n∈range nq,cq n*sof 0 (1/√(w+cv n)) (s+(z-cz n)^2)-1/√(2*π*w)
def cells := insert (0,0) (range 64×ˢrange nzz)
def om (s z:ℝ) := cells.sup' (insert_nonempty _ _) fun c=>ons (cw c.1 c.2) s z
def pot (r z:ℝ) := om (r^2) z-∑n∈range 5,nZ n*(1/√(r^2+(z-nP n)^2+0.000002^2))-fermi
def cen (r:ℝ) := 1/(r^2+0.000001)
@[fun_prop] lemma cenc : Continuous cen := by unfold cen;/-> ⊢ Continuous fun r => 1 / (r ^ 2 + 1e-6) -/ fun_prop (disch:=intros;/-> x✝ : ℝ  ⊢ x✝ ^ 2 + 1e-6 ≠ 0 -/ positivity)
@[fun_prop] lemma boc (n) : Continuous (boys n) := continuous_iff_continuousAt.2 fun x=>(Mesh.hasDerivAt_boys n x).continuousAt
@[fun_prop] lemma omc : C2 om := by
  unfold om; apply Continuous.finset_sup'_apply; intros; unfold ons sof; /-> i✝ : ℕ × ℕ;  a✝ : i✝ ∈ cells  ⊢ Continuous fun a => ∑ n ∈ range nq, cq n * (2 * (1 / √(cw i✝.1 i✝.2 + cv n)) / √π * boys 0 ((1 / √(cw i✝.1 i✝.2 + cv n)) ^ 2 * (a.1 + (a.2 - cz n) ^ 2))) - 1 / √(2 * π * cw i✝.1 i✝.2) -/ fun_prop
@[fun_prop] lemma potc : C2 pot := by
  have:∀n,Continuous fun p:ℝ×ℝ=>nZ n*(1/√(p.1^2+(p.2-nP n)^2+0.000002^2)):=fun n=>by fun_prop (disch:=intros;/-> n : ℕ;  x✝ : ℝ × ℝ  ⊢ √(x✝.1 ^ 2 + (x✝.2 - nP n) ^ 2 + 2e-6 ^ 2) ≠ 0 -/ positivity)
  exact (Continuous.sub (by fun_prop) (continuous_finset_sum _ fun n _=>this n)).sub continuous_const
lemma nZp (n) : 0≤nZ n := by unfold nZ;split_ifs <;> norm_num
lemma bt0 (x y:ℝ) : boys 0 x-(y-x)*boys 1 x≤boys 0 y := by
  have h:=Jl zero_le_one (fun t=>t^(2*0)*exp (-x*t^2)-(y-x)*(t^(2*1)*exp (-x*t^2))) (fun t=>t^(2*0)*exp (-y*t^2)) fun t _ _=>by
    rw [show -y*t^2=(x-y)*t^2+ -x*t^2 by ring,exp_add];simp only [mul_zero,pow_zero,mul_one]
    linarith [mul_le_mul_of_nonneg_right (add_one_le_exp ((x-y)*t^2)) (exp_pos (-x*t^2)).le]
  jl at h; exact h
section
variable {a b c d r z:ℝ} (h0:0≤a) (h1:a≤ r) (h2:r≤b) (h3:c≤z) (h4:z≤d)
include h3 h4
lemma acol (v p y) : aff (aco · v p y c d) a b c d r z≤v+p*(r^2+(z-y)^2-((a^2+b^2)/2+((c+d)/2-y)^2)) := by
  have:(z-(c+d)/2)^2≤((d-c)/2)^2:=by nlinarith
  norm_num [aff,aco]
  --> ⊢ v + min p 0 * ((d - c) / 2) ^ 2 + p * (r ^ 2 - (a ^ 2 + b ^ 2) / 2) + 2 * p * ((c + d) / 2 - y) * (z - (c + d) / 2) ≤ …
  linarith [mul_le_mul_of_nonpos_left this (min_le_right p 0),mul_le_mul_of_nonneg_right (min_le_left p 0) (sq_nonneg (z-(c+d)/2))]
lemma asofl (u y) (hu:0≤u) : aff (asof · u y a b c d) a b c d r z≤ sof 0 u (r^2+(z-y)^2) := by
  let s:=(a^2+b^2)/2+((c+d)/2-y)^2
  have e:∀s,2*u^2*s*sof 1 u s+2*u/√π*exp (-(u^2*s))=sof 0 u s:=fun s=>by
    --> ⊢ 2 * u ^ 2 * s * sof 1 u s + 2 * u / √π * rexp (-(u ^ 2 * s)) = sof 0 u s
    have:=boys_succ 0 (u^2*s);simp at this;unfold sof;rw [this];/-> this : boys 0 (u ^ 2 * s) = 2 * (u ^ 2 * s) * boys 1 (u ^ 2 * s) + rexp (-(u ^ 2 * s))  ⊢ 2 * u ^ 2 * s * (2 * u / √π * boys 1 (u ^ 2 * s)) + 2 * u / √π * rexp (-(u ^ 2 * s)) = 2 * u / √π * (2 * (u ^ 2 * s) * boys 1 (u ^ 2 * s) + rexp (-(u ^ 2 * s))) -/ ring
  refine le_trans (le_of_eq (by simp [aff,asof,aco,s,e])) ((acol (a:=a) (b:=b) (r:=r) h3 h4 (sof 0 u s) (-u^2*sof 1 u s) y).trans ?_)
  --> ⊢ sof 0 u s + -u ^ 2 * sof 1 u s * (r ^ 2 + (z - y) ^ 2 - ((a ^ 2 + b ^ 2) / 2 + ((c + d) / 2 - y) ^ 2)) ≤ sof 0 u (r ^ 2 + (z - y) ^ 2)
  have:=mul_le_mul_of_nonneg_left (bt0 (u^2*s) (u^2*(r^2+(z-y)^2))) (show 0≤2*u/√π by positivity)
  --> this : 2 * u / √π * (boys 0 (u ^ 2 * s) - (u ^ 2 * (r ^ 2 + (z - y) ^ 2) - u ^ 2 * s) * boys 1 (u ^ 2 * s)) ≤ 2 * u / √π * boys 0 (u ^ 2 * (r ^ 2 + (z - y) ^ 2))
  simp only [sof,s] at *; linarith
include h0 h1 h2
lemma anucl (y) : aff (anuc · y a b c d) a b c d r z≤ -(1/√(r^2+(z-y)^2+0.000002^2)) := by
  refine (acol h3 h4 _ _ y).trans ?_
  set l:=√(a^2+max 0 (max (c-y) (y-d))^2+0.000002^2)
  set h:=√(b^2+max (d-y) (y-c)^2+0.000002^2)
  --> ⊢ 1 / (l * h * (l + h)) * ((a ^ 2 + b ^ 2) / 2 + ((c + d) / 2 - y) ^ 2 + 2e-6 ^ 2 - l ^ 2 - l * h - h ^ 2) + 1 / (l * h * (l + h)) * (r ^ 2 + (z - y) ^ 2 - ((a ^ 2 + b ^ 2) / 2 + ((c + d) / 2 - y) ^ 2)) ≤ …
  set t:=√(r^2+(z-y)^2+0.000002^2)
  --> ⊢ 1 / (l * h * (l + h)) * ((a ^ 2 + b ^ 2) / 2 + ((c + d) / 2 - y) ^ 2 + 2e-6 ^ 2 - l ^ 2 - l * h - h ^ 2) + 1 / (l * h * (l + h)) * (r ^ 2 + (z - y) ^ 2 - ((a ^ 2 + b ^ 2) / 2 + ((c + d) / 2 - y) ^ 2)) ≤ -(1 / t)
  have l0:0<l:=by positivity
  have lt:l≤t:=by
    have:max 0 (max (c-y) (y-d))≤|z-y|:=by grind
    simp only [l,t]; rw [←sq_abs (z-y)]; /-> ⊢ √(a ^ 2 + max 0 (max (c - y) (y - d)) ^ 2 + 2e-6 ^ 2) ≤ √(r ^ 2 + |z - y| ^ 2 + 2e-6 ^ 2) -/ gcongr
  have th:t≤h:=by
    have:|z-y|≤ max (d-y) (y-c):=by grind
    have:=h0.trans h1
    --> this : 0 ≤ r
    simp only [h,t]; rw [←sq_abs (z-y)]; /-> ⊢ √(r ^ 2 + |z - y| ^ 2 + 2e-6 ^ 2) ≤ √(b ^ 2 + max (d - y) (y - c) ^ 2 + 2e-6 ^ 2) -/ gcongr
  have e:t^2=r^2+(z-y)^2+0.000002^2:=sq_sqrt (by positivity)
  clear_value l h t
  have t0:=l0.trans_le lt
  --> t0 : 0 < t
  have H:=t0.trans_le th
  --> H : 0 < h
  have:0≤(t-l)*(h-t)*(t+l+h)/(l*h*(l+h)*t):=by have:=sub_nonneg.2 lt;have:=sub_nonneg.2 th;/-> this✝ : 0 ≤ t - l;  this : 0 ≤ h - t -/ positivity
  rw [show (t-l)*(h-t)*(t+l+h)/(l*h*(l+h)*t)= -(1/t)-1/(l*h*(l+h))*(t^2-l^2-l*h-h^2) by field_simp;ring,e] at this
  --> this : 0 ≤ -(1 / t) - 1 / (l * h * (l + h)) * (r ^ 2 + (z - y) ^ 2 + 2e-6 ^ 2 - l ^ 2 - l * h - h ^ 2)
  linarith
lemma apotl (w) : aff (apot · w a b c d) a b c d r z≤ ons w (r^2) z-∑n∈range 5,nZ n*(1/√(r^2+(z-nP n)^2+0.000002^2))-fermi ∨ ¬∀n<nq,0≤cq n := by
  rw [or_iff_not_imp_right,not_not]; intro q
  --> q : ∀ n < nq, 0 ≤ cq n
  --> ⊢ aff (fun x => apot x w a b c d) a b c d r z ≤ ons w (r ^ 2) z - ∑ n ∈ range 5, nZ n * (1 / √(r ^ 2 + (z - nP n) ^ 2 + 2e-6 ^ 2)) - fermi
  have A:=sum_le_sum fun n (hn:n∈range nq)=>mul_le_mul_of_nonneg_left (asofl (a:=a) (b:=b) (r:=r) h3 h4 (1/√(w+cv n)) (cz n) (by positivity)) (q n (mem_range.1 hn))
  --> A : ∑ i ∈ range nq, cq i * aff (fun x => asof x (1 / √(w + cv i)) (cz i) a b c d) a b c d r z ≤ ∑ i ∈ range nq, cq i * sof 0 (1 / √(w + cv i)) (r ^ 2 + (z - cz i) ^ 2)
  have B:=sum_le_sum fun n (_:n∈range 5)=>mul_le_mul_of_nonneg_left (anucl h0 h1 h2 h3 h4 (nP n)) (nZp n)
  --> B : ∑ i ∈ range 5, nZ i * aff (fun x => anuc x (nP i) a b c d) a b c d r z ≤ ∑ i ∈ range 5, nZ i * -(1 / √(r ^ 2 + (z - nP i) ^ 2 + 2e-6 ^ 2))
  simp only [aff,mul_add,sum_add_distrib,←mul_assoc,←sum_mul,mul_neg,sum_neg_distrib] at A B
  --> A : ∑ x ∈ range nq, cq x * asof 0 (1 / √(w + cv x)) (cz x) a b c d + (∑ i ∈ range nq, cq i * asof 1 (1 / √(w + cv i)) (cz i) a b c d) * (r ^ 2 - (a ^ 2 + b ^ 2) / 2) + (∑ i ∈ range nq, cq i * asof 2 (1 / √(w + cv i)) (cz i) a b c d) * (z - (c + d) / 2) ≤ …
  --> B : ∑ x ∈ range 5, nZ x * anuc 0 (nP x) a b c d + (∑ i ∈ range 5, nZ i * anuc 1 (nP i) a b c d) * (r ^ 2 - (a ^ 2 + b ^ 2) / 2) + (∑ i ∈ range 5, nZ i * anuc 2 (nP i) a b c d) * (z - (c + d) / 2) ≤ -∑ x ∈ range 5, nZ x * (1 / √(r ^ 2 + (z - nP x) ^ 2 + 2e-6 ^ 2))
  simp only [ons,aff,apot,if_true,one_ne_zero,OfNat.ofNat_ne_zero,if_false]; linarith
end
lemma acenl (a b c d r z) : aff (acen · a b) a b c d r z≤cen r := by
  have k:∀s t:ℝ,0< s→0<t→1/s+ -1/s^2*(t-s)≤1/t:=fun s t _ _=>by field_simp;/-> s t : ℝ;  x✝¹ : 0 < s;  x✝ : 0 < t  ⊢ t * (s + -(t - s)) ≤ s ^ 2 -/ nlinarith [sq_nonneg (s-t)]
  have:=k ((a^2+b^2)/2+0.000001) (r^2+0.000001) (by positivity) (by positivity)
  --> this : 1 / ((a ^ 2 + b ^ 2) / 2 + 1e-6) + -1 / ((a ^ 2 + b ^ 2) / 2 + 1e-6) ^ 2 * (r ^ 2 + 1e-6 - ((a ^ 2 + b ^ 2) / 2 + 1e-6)) ≤ 1 / (r ^ 2 + 1e-6)
  simp only [aff,acen,cen,if_true,one_ne_zero,OfNat.ofNat_ne_zero,OfNat.ofNat_ne_one,if_false]; /-> ⊢ 1 / ((a ^ 2 + b ^ 2) / 2 + 1e-6) + -1 / ((a ^ 2 + b ^ 2) / 2 + 1e-6) ^ 2 * (r ^ 2 - (a ^ 2 + b ^ 2) / 2) + 0 * (z - (c + d) / 2) ≤ 1 / (r ^ 2 + 1e-6) -/ linarith
def IC (i j:ℕ) := I (gr i) (gr (i+1)) (gz j) (gz (j+1))
def IB := I (gr 0) (gr 64) (gz 0) (gz nzz)
def ov (m k:ℕ) (F:ℝ→ℝ→ℝ) := ∑j∈range nzz,∑i∈range 64,vv m k i j*IC i j F
def pm (m:ℕ) (r z:ℝ) := pot r z+0.499928*(m:ℝ)^2*cen r
@[fun_prop] lemma pmc (m) : C2 (pm m) := by unfold pm;/-> ⊢ Continuous fun p => pot p.1 p.2 + 0.499928 * ↑m ^ 2 * cen p.1 -/ fun_prop
variable (X:LN.Facts) {F G H:ℝ→ℝ→ℝ}
include X
lemma cell {m i j} (hm:m<3) (hi:i<64) (hj:j<nzz) (hF:C2 F) (hG:C2 G) (hH:C2 H) (D:∀r z,HasDerivAt (F · z) (G r z) r) (E:∀r z,HasDerivAt (F r) (H r z) z) {u} (hu:IC i j F=cm i j*u) : cg m i j*u^2≤IC i j (fun r z=>pm m r z*F r z^2)+ce i j*(IC i j (fun r z=>G r z^2)+IC i j fun r z=>H r z^2) := by
  obtain ⟨a0,ab,-⟩:=X.1.2.2 i hi
  --> a0 : 0 ≤ gr i;  ab : gr i < gr (i + 1)
  have cd:=X.2.1.2.2.2 j hj
  --> cd : gz j < gz (j + 1)
  obtain ⟨-,e0,-,v⟩:=X.2.2.2.1 i hi j hj
  --> e0 : 0 ≤ ce i j;  v : 0 < cellv i j
  have ex:∀(p:Prop) [Decidable p] (a b:ℝ),0<(if p then a else b)→b=0→p:=by intro p _ a b h e;by_contra n;/-> p : Prop;  a b : ℝ;  h : 0 < if p then a else b;  e : b = 0;  n : ¬p  ⊢ False -/ simp [n,e] at h
  unfold cellv at v
  simp only [Nat.cast_ite] at v
  obtain ⟨v1,v2⟩:=ex _ _ _ v (by simp) m hm
  clear v
  have ct:∀{a b:ℝ},a<b→∀p<4,a≤cut a b p∧cut a b p≤cut a b (p+1)∧cut a b (p+1)≤b:=by
    intro a b h p hp; unfold cut; /-> a b : ℝ;  h : a < b;  p : ℕ;  hp : p < 4  ⊢ a ≤ a + (b - a) * ↑p / 4 ∧ a + (b - a) * ↑p / 4 ≤ a + (b - a) * ↑(p + 1) / 4 ∧ a + (b - a) * ↑(p + 1) / 4 ≤ b -/ interval_cases p <;> push_cast <;> refine ⟨?_,?_,?_⟩ <;> linarith
  have P:=mul_le_mul_of_nonneg_left (poin hF hG a0 ab cd hu hH D E) e0
  --> P : ce i j * (min (kap (gr i) (gr (i + 1))) ((π / (gz (j + 1) - gz j)) ^ 2) * I (gr i) (gr (i + 1)) (gz j) (gz (j + 1)) fun r z => (F r z - u) ^ 2) ≤ ce i j * ((I (gr i) (gr (i + 1)) (gz j) (gz (j + 1)) fun r z => G r z ^ 2) + I (gr i) (gr (i + 1)) (gz j) (gz (j + 1)) fun r z => H r z ^ 2)
  let K:=ce i j*min (kap (gr i) (gr (i+1))) ((π/(gz (j+1)-gz j))^2)
  have g:=Ig (F:=fun r z=>pm m r z*F r z^2+K*(F r z-u)^2-2*cl m i j*u*(F r z-u)) (cut (gr i) (gr (i+1))) (cut (gz j) (gz (j+1))) 4 4 (by fun_prop)
  have S:cg m i j*u^2≤_:=le_of_le_of_eq (by
    --> ⊢ cg m i j * u ^ 2 ≤ ∑ i_1 ∈ range 4, ∑ j_1 ∈ range 4, I (cut (gr i) (gr (i + 1)) i_1) (cut (gr i) (gr (i + 1)) (i_1 + 1)) (cut (gz j) (gz (j + 1)) j_1) (cut (gz j) (gz (j + 1)) (j_1 + 1)) fun r z => pm m r z * F r z ^ 2 + K * (F r z - u) ^ 2 - 2 * cl m i j * u * (F r z - u)
    refine (mul_le_mul_of_nonneg_right v2 (sq_nonneg u)).trans ?_
    simp only [sum_mul]; refine sum_le_sum fun p hp=>sum_le_sum fun q hq=>?_
    --> p : ℕ;  hp : p ∈ range 4;  q : ℕ;  hq : q ∈ range 4  ⊢ (long)
    rw [mem_range] at hp hq
    --> hp : p < 4;  hq : q < 4  ⊢ (long)
    have z:=a0.trans (ct ab p hp).1
    --> z : 0 ≤ cut (gr i) (gr (i + 1)) p  ⊢ (long)
    refine subcell hF (pmc m) z (ct ab p hp).2.1 (ct cd q hq).2.1 (fun k=>apot k (cw i j) (cut (gr i) (gr (i+1)) p) (cut (gr i) (gr (i+1)) (p+1)) (cut (gz j) (gz (j+1)) q) (cut (gz j) (gz (j+1)) (q+1))+0.499928*(m:ℝ)^2*acen k (cut (gr i) (gr (i+1)) p) (cut (gr i) (gr (i+1)) (p+1))) K _ u (fun r y h1 h2 h3 h4=>?_) (v1 p hp q hq)
    --> r y : ℝ;  h1 : cut (gr i) (gr (i + 1)) p ≤ r;  h2 : r ≤ cut (gr i) (gr (i + 1)) (p + 1)
    --> h3 : cut (gz j) (gz (j + 1)) q ≤ y;  h4 : y ≤ cut (gz j) (gz (j + 1)) (q + 1)
    --> ⊢ aff (fun k => apot k (cw i j) (cut (gr i) (gr (i + 1)) p) (cut (gr i) (gr (i + 1)) (p + 1)) (cut (gz j) (gz (j + 1)) q) (cut (gz j) (gz (j + 1)) (q + 1)) + 0.499928 * ↑m ^ 2 * acen k (cut (gr i) (gr (i + 1)) p) (cut (gr i) (gr (i + 1)) (p + 1))) (cut (gr i) (gr (i + 1)) p) (cut (gr i) (gr (i + 1)) (p + 1)) (cut (gz j) (gz (j + 1)) q) (cut (gz j) (gz (j + 1)) (q + 1)) r y ≤ pm m r y
    have A:=(apotl z h1 h2 h3 h4 (cw i j)).resolve_right (not_not.2 fun n h=>(X.2.2.1.2 n h).1)
    --> A : aff (fun x => apot x (cw i j) (cut (gr i) (gr (i + 1)) p) (cut (gr i) (gr (i + 1)) (p + 1)) (cut (gz j) (gz (j + 1)) q) (cut (gz j) (gz (j + 1)) (q + 1))) (cut (gr i) (gr (i + 1)) p) (cut (gr i) (gr (i + 1)) (p + 1)) (cut (gz j) (gz (j + 1)) q) (cut (gz j) (gz (j + 1)) (q + 1)) r y ≤ ons (cw i j) (r ^ 2) y - ∑ n ∈ range 5, nZ n * (1 / √(r ^ 2 + (y - nP n) ^ 2 + 2e-6 ^ 2)) - fermi
    have B:=mul_le_mul_of_nonneg_left (acenl (cut (gr i) (gr (i+1)) p) (cut (gr i) (gr (i+1)) (p+1)) (cut (gz j) (gz (j+1)) q) (cut (gz j) (gz (j+1)) (q+1)) r y) (sq_nonneg (m:ℝ))
    --> B : ↑m ^ 2 * aff (fun x => acen x (cut (gr i) (gr (i + 1)) p) (cut (gr i) (gr (i + 1)) (p + 1))) (cut (gr i) (gr (i + 1)) p) (cut (gr i) (gr (i + 1)) (p + 1)) (cut (gz j) (gz (j + 1)) q) (cut (gz j) (gz (j + 1)) (q + 1)) r y ≤ ↑m ^ 2 * cen r
    have C:ons (cw i j) (r^2) y≤ om (r^2) y:=le_sup' (fun c:ℕ×ℕ=>ons (cw c.1 c.2) (r^2) y) (show (i,j)∈cells by simp [cells,hi,hj])
    simp only [aff,pm,pot] at A B ⊢; linarith only [A,B,C]) g
  --> S : cg m i j * u ^ 2 ≤ I (cut (gr i) (gr (i + 1)) 0) (cut (gr i) (gr (i + 1)) 4) (cut (gz j) (gz (j + 1)) 0) (cut (gz j) (gz (j + 1)) 4) fun r z => pm m r z * F r z ^ 2 + K * (F r z - u) ^ 2 - 2 * cl m i j * u * (F r z - u)
  have c0:∀a b,cut a b 0=a:=by simp [cut]
  have c4:∀a b,cut a b 4=b:=by simp [cut]
  simp only [c0,c4] at S; il at S
  --> S : cg m i j * u ^ 2 ≤ ((I (gr i) (gr (i + 1)) (gz j) (gz (j + 1)) fun r z => pm m r z * F r z ^ 2) + K * I (gr i) (gr (i + 1)) (gz j) (gz (j + 1)) fun r z => (F r z - u) ^ 2) - 2 * cl m i j * u * (I (gr i) (gr (i + 1)) (gz j) (gz (j + 1)) F - mass (gr i) (gr (i + 1)) * (gz (j + 1) - gz j) * u)
  simp only [IC,cm,K] at hu S ⊢; rw [hu] at S; linarith only [S,P]
lemma disc {m} (hm:m<3) (u:ℕ→ℕ→ℝ) (u1:∀j,u 64 j=0) (u2:∀i,u i nzz=0) : 0≤∑j∈range nzz,∑i∈range 64,(cg m i j*u i j^2+wr i j*(u (i+1) j-u i j)^2+wz i j*(u i (j+1)-u i j)^2)+∑k∈range 8,(∑j∈range nzz,∑i∈range 64,vv m k i j*cm i j*u i j)^2 := by
  let y:=fun j a=>if a<64 then u a j else ∑l∈range j,∑i∈range 64,vv m (a-64) i l*cm i l*u i l
  let Q:=fun j=>quad 72 (pp m j) (y j)
  have S:∀j∈range nzz,Q (j+1)-Q j≤∑i∈range 64,(cg m i j*u i j^2+wr i j*(u (i+1) j-u i j)^2+wz i j*(u i (j+1)-u i j)^2):=fun j hj=>by
    --> j : ℕ;  hj : j ∈ range nzz  ⊢ Q (j + 1) - Q j ≤ …
    let x:=fun a=>if a<72 then y j a else y (j+1) (a-72)
    have x1:∀a<72,x a=y j a:=fun a h=>if_pos h
    have x2:∀a,x (72+a)=y (j+1) a:=by simp [x]
    have x3:∀a<64,x a=u a j:=fun a h=>(x1 a (by omega)).trans (if_pos h)
    have d:∀i<144,∑a∈range 144,dl a i*x a=x i:=fun i h=>by simp [dl,h]
    have h:0≤quad 144 _ x:=X.2.2.2.2.1 j (mem_range.1 hj) m hm x
    --> h : 0 ≤ quad 144 (fun a b => stage m j a b + ∑ i ∈ range 64, (cg m i j * o1 a b i + wr i j * o2 a b i + wz i j * o3 a b i) + ∑ k ∈ range 8, 10000000 * (lk m j k a * lk m j k b)) x
    simp only [quad_add,quad_sum,quad_mul] at h
    --> h : 0 ≤ quad 144 (stage m j) x + ∑ x_1 ∈ range 64, (cg m x_1 j * quad 144 (fun i j => o1 i j x_1) x + wr x_1 j * quad 144 (fun i j => o2 i j x_1) x + wz x_1 j * quad 144 (fun i j => o3 i j x_1) x) + ∑ x_1 ∈ range 8, 10000000 * quad 144 (fun i j_1 => lk m j x_1 i * lk m j x_1 j_1) x
    have L:∑k∈range 8,10000000*quad 144 (fun a b=>lk m j k a*lk m j k b) x=0:=sum_eq_zero fun k hk=>by
      --> k : ℕ;  hk : k ∈ range 8  ⊢ 10000000 * quad 144 (fun a b => lk m j k a * lk m j k b) x = 0
      rw [mem_range] at hk
      --> hk : k < 8
      suffices ∑a∈range 144,lk m j k a*x a=0 by rw [quad_outer,this];/-> this : ∑ a ∈ range 144, lk m j k a * x a = 0  ⊢ 10000000 * (0 * 0) = 0 -/ simp
      simp only [lk,sub_mul,sum_sub_distrib,sum_mul]
      --> ⊢ ∑ x_1 ∈ range 144, dl x_1 (72 + (64 + k)) * x x_1 - ∑ x_1 ∈ range 144, dl x_1 (64 + k) * x x_1 - ∑ x_1 ∈ range 144, ∑ i ∈ range 64, vv m k i j * cm i j * dl x_1 i * x x_1 = 0
      rw [d _ (by omega),d _ (by omega),x2,x1 _ (by omega),sum_comm]
      --> ⊢ y (j + 1) (64 + k) - y j (64 + k) - ∑ y ∈ range 64, ∑ x_1 ∈ range 144, vv m k y j * cm y j * dl x_1 y * x x_1 = 0
      simp only [y,show ¬64+k<64 by omega,if_false,Nat.add_sub_cancel_left]
      --> ⊢ ∑ x ∈ range (j + 1), ∑ x_1 ∈ range 64, vv m k x_1 x * cm x_1 x * u x_1 x - ∑ x ∈ range j, ∑ x_1 ∈ range 64, vv m k x_1 x * cm x_1 x * u x_1 x - … = 0
      rw [sum_range_succ _ j,add_sub_cancel_left,sub_eq_zero]
      --> ⊢ ∑ x ∈ range 64, vv m k x j * cm x j * u x j = …
      refine sum_congr rfl fun i hi=>?_
      --> i : ℕ;  hi : i ∈ range 64
      --> ⊢ vv m k i j * cm i j * u i j = ∑ x_1 ∈ range 144, vv m k i j * cm i j * dl x_1 i * x x_1
      rw [mem_range] at hi
      --> hi : i < 64
      simp only [mul_assoc,←mul_sum]; /-> ⊢ vv m k i j * (cm i j * u i j) = vv m k i j * (cm i j * ∑ i_1 ∈ range 144, dl i_1 i * x i_1) -/ rw [d _ (by omega),x3 i hi]
    have T:quad 144 (stage m j) x=Q j-Q (j+1):=by
      have n:∀a,¬72+a<72:=by omega
      simp only [Q,quad]; rw [show 144=72+72 from rfl]
      --> ⊢ ∑ i ∈ range (72 + 72), ∑ j_1 ∈ range (72 + 72), x i * stage m j i j_1 * x j_1 = ∑ i ∈ range 72, ∑ j_1 ∈ range 72, y j i * pp m j i j_1 * y j j_1 - ∑ i ∈ range 72, ∑ j_1 ∈ range 72, y (j + 1) i * pp m (j + 1) i j_1 * y (j + 1) j_1
      simp only [sum_range_add _ 72 72,←sum_add_distrib,←sum_sub_distrib]
      --> ⊢ ∑ x_1 ∈ range 72, ∑ x_2 ∈ range 72, (x x_1 * stage m j x_1 x_2 * x x_2 + x x_1 * stage m j x_1 (72 + x_2) * x (72 + x_2) + (x (72 + x_1) * stage m j (72 + x_1) x_2 * x x_2 + x (72 + x_1) * stage m j (72 + x_1) (72 + x_2) * x (72 + x_2))) = ∑ x ∈ range 72, ∑ x_1 ∈ range 72, (y j x * pp m j x x_1 * y j x_1 - y (j + 1) x * pp m (j + 1) x x_1 * y (j + 1) x_1)
      refine sum_congr rfl fun a ha=>sum_congr rfl fun b hb=>?_
      --> a : ℕ;  ha : a ∈ range 72;  b : ℕ;  hb : b ∈ range 72
      --> ⊢ x a * stage m j a b * x b + x a * stage m j a (72 + b) * x (72 + b) + (x (72 + a) * stage m j (72 + a) b * x b + x (72 + a) * stage m j (72 + a) (72 + b) * x (72 + b)) = y j a * pp m j a b * y j b - y (j + 1) a * pp m (j + 1) a b * y (j + 1) b
      rw [mem_range] at ha hb
      --> ha : a < 72;  hb : b < 72
      simp [stage,ha,hb,ha.not_ge,hb.not_ge,x2,x1 a ha,x1 b hb,sub_eq_add_neg]
    rw [L,T] at h
    --> h : 0 ≤ Q j - Q (j + 1) + … + 0
    refine le_trans (b:=∑i∈range 64,(cg m i j*quad 144 (o1 · · i) x+wr i j*quad 144 (o2 · · i) x+wz i j*quad 144 (o3 · · i) x)) (by linarith only [h]) (sum_le_sum fun i hi=>le_of_eq ?_)
    --> i : ℕ;  hi : i ∈ range 64
    --> ⊢ cg m i j * quad 144 (fun x1 x2 => o1 x1 x2 i) x + wr i j * quad 144 (fun x1 x2 => o2 x1 x2 i) x + wz i j * quad 144 (fun x1 x2 => o3 x1 x2 i) x = … + wz i j * (u i (j + 1) - u i j) ^ 2
    rw [mem_range] at hi
    --> hi : i < 64
    have e:∑a∈range 144,(if i+1<64 then dl a (i+1) else 0)*x a=u (i+1) j:=by
      split_ifs with h
      --> h : i + 1 < 64  ⊢ ∑ x_1 ∈ range 144, dl x_1 (i + 1) * x x_1 = u (i + 1) j
      · rw [d _ (by omega),x3 _ h]
      --> h : ¬i + 1 < 64  ⊢ ∑ x_1 ∈ range 144, 0 * x x_1 = u (i + 1) j
      · rw [show i+1=64 by omega,u1];/-> ⊢ ∑ x_1 ∈ range 144, 0 * x x_1 = 0 -/ simp
    simp only [o1,o2,o3,quad_outer]
    --> ⊢ cg m i j * ((∑ i_1 ∈ range 144, dl i_1 i * x i_1) * ∑ i_1 ∈ range 144, dl i_1 i * x i_1) + wr i j * ((∑ i_1 ∈ range 144, ((if i + 1 < 64 then dl i_1 (i + 1) else 0) - dl i_1 i) * x i_1) * ∑ i_1 ∈ range 144, ((if i + 1 < 64 then dl i_1 (i + 1) else 0) - dl i_1 i) * x i_1) + wz i j * ((∑ i_1 ∈ range 144, (dl i_1 (72 + i) - dl i_1 i) * x i_1) * ∑ i_1 ∈ range 144, (dl i_1 (72 + i) - dl i_1 i) * x i_1) = …
    simp only [sub_mul,sum_sub_distrib,e,d i (by omega),d (72+i) (by omega),x2,x3 i hi,y,if_pos hi]; /-> ⊢ cg m i j * (u i j * u i j) + wr i j * (u (i + 1) j * (u (i + 1) j - u i j) - u i j * (u (i + 1) j - u i j)) + wz i j * (u i (j + 1) * (u i (j + 1) - u i j) - u i j * (u i (j + 1) - u i j)) = … -/ ring
  have h:=sum_le_sum S
  --> h : ∑ i ∈ range nzz, (Q (i + 1) - Q i) ≤ ∑ i ∈ range nzz, ∑ i_1 ∈ range 64, (cg m i_1 i * u i_1 i ^ 2 + wr i_1 i * (u (i_1 + 1) i - u i_1 i) ^ 2 + wz i_1 i * (u i_1 (i + 1) - u i_1 i) ^ 2)
  rw [sum_range_sub Q] at h
  --> h : Q nzz - Q 0 ≤ …
  have a:Q 0=0:=sum_eq_zero fun a _=>sum_eq_zero fun b _=>by by_cases h:a<64 <;> simp [pp,y,h]
  have e:pp m nzz=fun a b=>if a=b then -1 else 0:=by ext a b;/-> a b : ℕ  ⊢ pp m nzz a b = if a = b then -1 else 0 -/ simp [pp,X.2.1.2.2.1.ne']
  have b:Q nzz= -∑k∈range 8,(∑j∈range nzz,∑i∈range 64,vv m k i j*cm i j*u i j)^2:=by
    simp only [Q,e,quad_diagonal]; rw [sum_range_add _ 64 8,sum_eq_zero (s:=range 64) fun i h=>by simp [y,mem_range.1 h,u2]]
    --> ⊢ 0 + ∑ x ∈ range 8, -1 * y nzz (64 + x) ^ 2 = …
    simp [y]
  linarith only [h,a,b]
lemma two {m} (hm:m<3) (hF:C2 F) (hG:C2 G) (hH:C2 H) (D:∀r z,HasDerivAt (F · z) (G r z) r) (E:∀r z,HasDerivAt (F r) (H r z) z) (w:∀z,F (gr 64) z=0) : 0≤IB (fun r z=>pm m r z*F r z^2+0.499928*(G r z^2+H r z^2))+∑k∈range 8,ov m k F^2 := by
  let u:=fun i j=>if i<64∧j<nzz then IC i j F/cm i j else 0
  have R:=X.1.2.2
  --> R : ∀ i < 64, 0 ≤ gr i ∧ gr i < gr (i + 1) ∧ (i = 0 ∨ 0 < gr i)
  have Z:=X.2.1.2.2.2
  --> Z : ∀ j < nzz, gz j < gz (j + 1)
  have U:∀i<64,∀j<nzz,IC i j F=cm i j*u i j:=fun i hi j hj=>by
    --> i : ℕ;  hi : i < 64;  j : ℕ;  hj : j < nzz  ⊢ IC i j F = cm i j * u i j
    have:0<cm i j:=mul_pos (mp (R i hi).1 (R i hi).2.1) (sub_pos.2 (Z j hj))
    simp only [u,hi,hj,and_self,if_true];/-> ⊢ IC i j F = cm i j * (IC i j F / cm i j) -/ field_simp
  have T:∀i<64,∀j<nzz,0<kt i j:=fun i hi j hj=>sub_pos.2 (X.2.2.2.1 i hi j hj).2.2.1
  have d:=disc X hm u (by simp [u]) (by simp [u])
  --> d : 0 ≤ ∑ j ∈ range nzz, ∑ i ∈ range 64, (cg m i j * u i j ^ 2 + wr i j * (u (i + 1) j - u i j) ^ 2 + wz i j * (u i (j + 1) - u i j) ^ 2) + ∑ k ∈ range 8, (∑ j ∈ range nzz, ∑ i ∈ range 64, vv m k i j * cm i j * u i j) ^ 2
  have A:∀j∈range nzz,∑i∈range 64,wr i j*(u (i+1) j-u i j)^2≤∑i∈range 64,kt i j*IC i j fun r z=>G r z^2:=fun j hj=>by
    --> j : ℕ;  hj : j ∈ range nzz
    --> ⊢ ∑ i ∈ range 64, wr i j * (u (i + 1) j - u i j) ^ 2 ≤ ∑ i ∈ range 64, kt i j * IC i j fun r z => G r z ^ 2
    rw [mem_range] at hj
    --> hj : j < nzz
    exact chain 64 (fun i=>J (gz j) (gz (j+1)) (F (gr i))) (u · j) (fun i=>ral (gr i) (gr (i+1))) (fun i=>rbe (gr i) (gr (i+1))) (kt · j) _ (kr · j) (gz (j+1)-gz j) (fun i h=>T i h j hj) (fun i h p q o=>Fr hF hG (R i h).1 (R i h).2.1 (Z j hj) (U i h j hj) D p q fun e=>o ((R i h).2.2.resolve_right (by simp [e]))) (fun i _=>.inr rfl) (by simp [u]) (by simp [J,w])
  have B:∀i∈range 64,∑j∈range nzz,wz i j*(u i (j+1)-u i j)^2≤∑j∈range nzz,kt i j*IC i j fun r z=>H r z^2:=fun i h=>by
    --> i : ℕ;  h : i ∈ range 64
    --> ⊢ ∑ j ∈ range nzz, wz i j * (u i (j + 1) - u i j) ^ 2 ≤ ∑ j ∈ range nzz, kt i j * IC i j fun r z => H r z ^ 2
    rw [mem_range] at h
    --> h : i < 64
    exact chain nzz (fun j=>J (gr i) (gr (i+1)) fun r=>r*F r (gz j)) (u i) (fun j=>(gz (j+1)-gz j)/2) (fun j=>(gz (j+1)-gz j)/2) (kt i) _ (kz i) (mass (gr i) (gr (i+1))) (T i h) (fun j hj p q _=>Fz hF hH (R i h).1 (R i h).2.1 (Z j hj) (U i h j hj) E p q) (fun j _=>by by_cases h:j+1<nzz <;> simp [kz,h]) (by simp [u]) (by simp [kz,show ¬nzz-1+1<nzz by omega])
  have a:=sum_le_sum A
  --> a : ∑ i ∈ range nzz, ∑ i_1 ∈ range 64, wr i_1 i * (u (i_1 + 1) i - u i_1 i) ^ 2 ≤ ∑ i ∈ range nzz, ∑ i_1 ∈ range 64, kt i_1 i * IC i_1 i fun r z => G r z ^ 2
  have b:=sum_le_sum B
  --> b : ∑ i ∈ range 64, ∑ j ∈ range nzz, wz i j * (u i (j + 1) - u i j) ^ 2 ≤ ∑ i ∈ range 64, ∑ j ∈ range nzz, kt i j * IC i j fun r z => H r z ^ 2
  rw [sum_comm,sum_comm (s:=range 64)] at b
  --> b : ∑ y ∈ range nzz, ∑ x ∈ range 64, wz x y * (u x (y + 1) - u x y) ^ 2 ≤ ∑ y ∈ range nzz, ∑ x ∈ range 64, kt x y * IC x y fun r z => H r z ^ 2
  have o:∀k,∑j∈range nzz,∑i∈range 64,vv m k i j*cm i j*u i j=ov m k F:=fun k=>sum_congr rfl fun j hj=>sum_congr rfl fun i hi=>by rw [U i (mem_range.1 hi) j (mem_range.1 hj),mul_assoc]
  have c:∑j∈range nzz,∑i∈range 64,(cg m i j*u i j^2+kt i j*IC i j (fun r z=>G r z^2)+kt i j*IC i j fun r z=>H r z^2)≤IB (fun r z=>pm m r z*F r z^2+0.499928*(G r z^2+H r z^2)):=by
    rw [IB,←Ig gr gz 64 nzz (by fun_prop),sum_comm]
    --> ⊢ ∑ y ∈ range 64, ∑ x ∈ range nzz, ((cg m y x * u y x ^ 2 + kt y x * IC y x fun r z => G r z ^ 2) + kt y x * IC y x fun r z => H r z ^ 2) ≤ ∑ i ∈ range 64, ∑ j ∈ range nzz, I (gr i) (gr (i + 1)) (gz j) (gz (j + 1)) …
    refine sum_le_sum fun i hi=>sum_le_sum fun j hj=>?_
    --> i : ℕ;  hi : i ∈ range 64;  j : ℕ;  hj : j ∈ range nzz
    --> ⊢ ((cg m i j * u i j ^ 2 + kt i j * IC i j fun r z => G r z ^ 2) + kt i j * IC i j fun r z => H r z ^ 2) ≤ …
    rw [mem_range] at hi hj
    --> hi : i < 64;  hj : j < nzz
    have:=cell X hm hi hj hF hG hH D E (U i hi j hj)
    --> this : cg m i j * u i j ^ 2 ≤ (IC i j fun r z => pm m r z * F r z ^ 2) + ce i j * ((IC i j fun r z => G r z ^ 2) + IC i j fun r z => H r z ^ 2)
    simp (disch:=fun_prop) only [IC,Ia,Im,kt] at this ⊢; /-> this : cg m i j * u i j ^ 2 ≤ (I (gr i) (gr (i + 1)) (gz j) (gz (j + 1)) fun r z => pm m r z * F r z ^ 2) + ce i j * ((I (gr i) (gr (i + 1)) (gz j) (gz (j + 1)) fun r z => G r z ^ 2) + I (gr i) (gr (i + 1)) (gz j) (gz (j + 1)) fun r z => H r z ^ 2)  ⊢ (long) -/ linarith only [this]
  simp only [o,sum_add_distrib] at c d; linarith only [a,b,c,d]
end W
end
end

-- Module C
section
noncomputable section
namespace W
open QM Numerics Finset Real
def ee (k:Fin 3) (t:ℝ) : ℝ := if k=0 then 1 else if k=1 then cos t else sin t
def nn (k:Fin 3) : ℝ := if k=0 then 2*π else π
def mm (k:Fin 3) : ℕ := if k=0 then 0 else 1
lemma nnp (k) : 0<nn k := by unfold nn;/-> ⊢ 0 < if k = 0 then 2 * π else π -/ split_ifs <;> positivity
@[fun_prop] lemma eec (k) : Continuous (ee k) := by unfold ee;/-> ⊢ Continuous fun t => if k = 0 then 1 else if k = 1 then cos t else sin t -/ split_ifs <;> fun_prop
def Pj (k) (f:ℝ→ℝ) := (nn k)⁻¹*J (-π) π fun t=>ee k t*f t
def Rm (f:ℝ→ℝ) (t) := f t-∑k,Pj k f*ee k t
@[fun_prop] lemma Pjc {X} [TopologicalSpace X] {f:X→ℝ→ℝ} (k) (h:Continuous fun p:X×ℝ=>f p.1 p.2) : Continuous fun x=>Pj k (fun y=>f x y) := by unfold Pj;/-> ⊢ Continuous fun x => (nn k)⁻¹ * J (-π) π fun t => ee k t * (fun y => f x y) t -/ fun_prop
@[fun_prop] lemma Rmc {X} [TopologicalSpace X] {f:X→ℝ→ℝ} {t:X→ℝ} (h:Continuous fun p:X×ℝ=>f p.1 p.2) (k:Continuous t) : Continuous fun x=>Rm (fun y=>f x y) (t x) := by unfold Rm;/-> ⊢ Continuous fun x => (fun y => f x y) (t x) - ∑ k, (Pj k fun y => f x y) * ee k (t x) -/ fun_prop
lemma Pje (k) (f:ℝ→ℝ) : J (-π) π (fun t=>ee k t*f t)=nn k*Pj k f := by rw [Pj,mul_inv_cancel_left₀ (nnp k).ne']
lemma pil : -π<π := by linarith [pi_pos]
lemma eeo (k l) : J (-π) π (fun t=>ee k t*ee l t)=if k=l then nn k else 0 := by
  fin_cases k <;> fin_cases l <;> simp [J,ee,nn,←sq,mul_comm (cos _) (sin _),integral_sin_mul_cos₁,two_mul]
lemma pyth (f:ℝ→ℝ) (h:Continuous f) : J (-π) π (fun t=>Rm f t^2)=J (-π) π (fun t=>f t^2)-∑k,nn k*Pj k f^2 := by
  rw [Je (g:=fun t=>f t^2-∑k,2*Pj k f*(ee k t*f t)+∑k,∑l,Pj k f*Pj l f*(ee k t*ee l t)) (fun t=>by simp only [Rm,Fin.sum_univ_three];/-> t : ℝ  ⊢ (long) -/ ring)]
  --> ⊢ (J (-π) π fun t => f t ^ 2 - ∑ k, 2 * Pj k f * (ee k t * f t) + ∑ k, ∑ l, Pj k f * Pj l f * (ee k t * ee l t)) = …
  simp (disch:=fun_prop) only [Fin.sum_univ_three,Ja,Js,Jm,eeo,Pje _ f];simp;/-> ⊢ (J (-π) π fun x => f x ^ 2) - (2 * Pj 0 f * (nn 0 * Pj 0 f) + 2 * Pj 1 f * (nn 1 * Pj 1 f) + 2 * Pj 2 f * (nn 2 * Pj 2 f)) + (Pj 0 f * Pj 0 f * nn 0 + Pj 1 f * Pj 1 f * nn 1 + Pj 2 f * Pj 2 f * nn 2) = (J (-π) π fun x => f x ^ 2) - (nn 0 * Pj 0 f ^ 2 + nn 1 * Pj 1 f ^ 2 + nn 2 * Pj 2 f ^ 2) -/ ring
lemma wirt {f g:ℝ→ℝ} (hf:Continuous f) (hg:Continuous g) (D:∀t,HasDerivAt f (g t) t) (e:f π=f (-π)) : 4*J (-π) π (fun t=>f t^2)-8*π*Pj 0 f^2-3*π*(Pj 1 f^2+Pj 2 f^2)≤J (-π) π fun t=>g t^2 := by
  let c:=fun (f:ℝ→ℝ) n=>‖fourierCoeffOn pil (fun t=>(f t:ℂ)) n‖^2
  have P:∀f:ℝ→ℝ,Continuous f→HasSum (c f) ((π+π)⁻¹*J (-π) π fun t=>f t^2):=fun f h=>by
    --> hf : Continuous f✝;  D : ∀ (t : ℝ), HasDerivAt f✝ (g t) t;  e : f✝ π = f✝ (-π);  h : Continuous f
    --> ⊢ HasSum (c f) ((π + π)⁻¹ * J (-π) π fun t => f t ^ 2)
    have k:Continuous fun t=>(f t:ℂ):=by fun_prop
    simpa [c,J] using hasSum_sq_fourierCoeffOn pil ((memLp_two_iff_integrable_sq_norm k.aestronglyMeasurable).2 (Continuous.integrableOn_Ioc (by fun_prop)))
  have p:(π:ℂ)≠0:=by simp
  have d:∀n:ℤ,n≠0→c g n=(n:ℝ)^2*c f n:=fun n h=>by
    --> n : ℤ;  h : n ≠ 0  ⊢ c g n = ↑n ^ 2 * c f n
    have:fourierCoeffOn pil (fun t=>(g t:ℂ)) n=Complex.I*n*fourierCoeffOn pil (fun t=>(f t:ℂ)) n:=by
      rw [fourierCoeffOn_of_hasDerivAt pil h (fun t _=>(D t).ofReal_comp) (Continuous.intervalIntegrable (by fun_prop) _ _),e]
      --> ⊢ … = Complex.I * ↑n * (1 / (-2 * ↑π * Complex.I * ↑n) * ((fourier (-n)) ↑(-π) * (↑(f (-π)) - ↑(f (-π))) - (↑π - ↑(-π)) * fourierCoeffOn pil (fun t => ↑(g t)) n))
      have:(n:ℂ)≠0:=by simpa
      simp only [sub_self,mul_zero];push_cast;field_simp;/-> ⊢ … * 2 * ↑π = -(0 - … * ↑π * (1 - -1)) -/ ring
    simp [c,this,mul_pow]
  have v:∀n:ℤ,c f n=(J (-π) π (fun t=>cos (n*t)*f t)^2+J (-π) π (fun t=>sin (n*t)*f t)^2)/(π+π)^2:=fun n=>by
    --> n : ℤ
    --> ⊢ c f n = ((J (-π) π fun t => cos (↑n * t) * f t) ^ 2 + (J (-π) π fun t => sin (↑n * t) * f t) ^ 2) / (π + π) ^ 2
    have:∀t:ℝ,fourier (-n) (t:AddCircle (π- -π)) • (f t:ℂ)=((cos (n*t)*f t:ℝ):ℂ)+((-(sin (n*t)*f t):ℝ):ℂ)*Complex.I:=fun t=>by
      --> t : ℝ  ⊢ (fourier (-n)) ↑t • ↑(f t) = ↑(cos (↑n * t) * f t) + ↑(-(sin (↑n * t) * f t)) * Complex.I
      rw [fourier_coe_apply,show 2*π*Complex.I*((-n:ℤ):ℂ)*t/((π- -π:ℝ):ℂ)=(-(n*t))*Complex.I by push_cast;rw [sub_neg_eq_add,←two_mul];field_simp,Complex.exp_mul_I];simp;/-> ⊢ (Complex.cos (↑n * ↑t) + -(Complex.sin (↑n * ↑t) * Complex.I)) * ↑(f t) = Complex.cos (↑n * ↑t) * ↑(f t) + -(Complex.sin (↑n * ↑t) * ↑(f t) * Complex.I) -/ ring
    simp only [c,fourierCoeffOn_eq_integral,this]
    --> ⊢ ‖(1 / (π - -π)) • ∫ (x : ℝ) in -π..π, ↑(cos (↑n * x) * f x) + ↑(-(sin (↑n * x) * f x)) * Complex.I‖ ^ 2 = …
    rw [intervalIntegral.integral_add (Continuous.intervalIntegrable (by fun_prop) _ _) (Continuous.intervalIntegrable (by fun_prop) _ _),intervalIntegral.integral_mul_const,intervalIntegral.integral_ofReal,intervalIntegral.integral_ofReal,norm_smul,mul_pow,Complex.sq_norm,Complex.normSq_add_mul_I]
    --> ⊢ ‖1 / (π - -π)‖ ^ 2 * ((∫ (x : ℝ) in -π..π, cos (↑n * x) * f x) ^ 2 + (∫ (x : ℝ) in -π..π, -(sin (↑n * x) * f x)) ^ 2) = …
    simp [J,div_eq_inv_mul]
  have h:=hasSum_le (fun n=>?_) ((P f hf).mul_left 4) ((((P g hg).add (hasSum_ite_eq 0 (4*c f 0))).add (hasSum_ite_eq 1 (3*c f 1))).add (hasSum_ite_eq (-1) (3*c f (-1))))
  --> h : 4 * ((π + π)⁻¹ * J (-π) π fun t => f t ^ 2) ≤ ((π + π)⁻¹ * J (-π) π fun t => g t ^ 2) + 4 * c f 0 + 3 * c f 1 + 3 * c f (-1)
  · have a:=Pje 0 f;have b:=Pje 1 f;have k:=Pje 2 f
    --> a : (J (-π) π fun t => ee 0 t * f t) = nn 0 * Pj 0 f
    --> b : (J (-π) π fun t => ee 1 t * f t) = nn 1 * Pj 1 f
    --> k : (J (-π) π fun t => ee 2 t * f t) = nn 2 * Pj 2 f
    simp [ee,nn,J] at a b k
    --> a : ∫ (x : ℝ) in -π..π, f x = 2 * π * Pj 0 f;  b : ∫ (x : ℝ) in -π..π, cos x * f x = π * Pj 1 f
    --> k : ∫ (x : ℝ) in -π..π, sin x * f x = π * Pj 2 f
    simp [v,J,a,b,k] at h
    --> h : 4 * ((π + π)⁻¹ * ∫ (x : ℝ) in -π..π, f x ^ 2) ≤ ((π + π)⁻¹ * ∫ (x : ℝ) in -π..π, g x ^ 2) + 4 * ((2 * π * Pj 0 f) ^ 2 / (π + π) ^ 2) + 3 * (((π * Pj 1 f) ^ 2 + (π * Pj 2 f) ^ 2) / (π + π) ^ 2) + 3 * (((π * Pj 1 f) ^ 2 + (π * Pj 2 f) ^ 2) / (π + π) ^ 2)
    simp only [J];have:=pi_pos;field_simp at h;/-> this : 0 < π;  h : 4 * (1 + 1) * ∫ (x : ℝ) in -π..π, f x ^ 2 ≤ ((1 + 1) * ∫ (x : ℝ) in -π..π, g x ^ 2) + 4 * π * 2 ^ 2 * Pj 0 f ^ 2 + π * 3 * (Pj 1 f ^ 2 + Pj 2 f ^ 2) + π * 3 * (Pj 1 f ^ 2 + Pj 2 f ^ 2)  ⊢ (4 * ∫ (x : ℝ) in -π..π, f x ^ 2) - 8 * π * Pj 0 f ^ 2 - 3 * π * (Pj 1 f ^ 2 + Pj 2 f ^ 2) ≤ ∫ (x : ℝ) in -π..π, g x ^ 2 -/ linarith
  --> n : ℤ
  --> ⊢ 4 * c f n ≤ ((c g n + if n = 0 then 4 * c f 0 else 0) + if n = 1 then 3 * c f 1 else 0) + if n = -1 then 3 * c f (-1) else 0
  · have z:∀f,0≤c f n:=fun f=>sq_nonneg _
    by_cases a:n=0
    --> a : n = 0
    · subst a;/-> z : ∀ (f : ℝ → ℝ), 0 ≤ c f 0  ⊢ 4 * c f 0 ≤ ((c g 0 + if 0 = 0 then 4 * c f 0 else 0) + if 0 = 1 then 3 * c f 1 else 0) + if 0 = -1 then 3 * c f (-1) else 0 -/ simpa using z g
    --> a : ¬n = 0
    rw [d n a];by_cases b:n=1
    --> b : n = 1
    --> ⊢ 4 * c f n ≤ ((↑n ^ 2 * c f n + if n = 0 then 4 * c f 0 else 0) + if n = 1 then 3 * c f 1 else 0) + if n = -1 then 3 * c f (-1) else 0
    · subst b;simp;/-> z : ∀ (f : ℝ → ℝ), 0 ≤ c f 1;  a : ¬1 = 0  ⊢ 4 * c f 1 ≤ c f 1 + 3 * c f 1 -/ linarith
    --> b : ¬n = 1
    --> ⊢ 4 * c f n ≤ ((↑n ^ 2 * c f n + if n = 0 then 4 * c f 0 else 0) + if n = 1 then 3 * c f 1 else 0) + if n = -1 then 3 * c f (-1) else 0
    by_cases k:n= -1
    --> k : n = -1
    · subst k;simp;/-> z : ∀ (f : ℝ → ℝ), 0 ≤ c f (-1);  a : ¬-1 = 0;  b : ¬-1 = 1  ⊢ 4 * c f (-1) ≤ c f (-1) + 3 * c f (-1) -/ linarith
    --> k : ¬n = -1
    have:4≤n^2:=by rcases (by omega:n≤ -2∨2≤n) with h|h <;> nlinarith
    simp only [if_neg a,if_neg b,if_neg k,add_zero];/-> ⊢ 4 * c f n ≤ ↑n ^ 2 * c f n -/ exact mul_le_mul_of_nonneg_right (by exact_mod_cast this) (z f)
lemma Pjd {f g:ℝ→ℝ→ℝ} (D:∀r t,HasDerivAt (f · t) (g r t) r) (hf:C2 f) (hg:C2 g) (k r) : HasDerivAt (fun r=>Pj k (f r)) (Pj k (g r)) r := by
  obtain ⟨C,h⟩:=((isCompact_closedBall r 1).prod (isCompact_uIcc (a:=-π) (b:=π))).exists_bound_of_continuousOn (f:=fun p:ℝ×ℝ=>ee k p.2*g p.1 p.2) (Continuous.continuousOn (by fun_prop))
  --> C : ℝ;  h : ∀ x ∈ Metric.closedBall r 1 ×ˢ Set.uIcc (-π) π, ‖ee k x.2 * g x.1 x.2‖ ≤ C
  exact (intervalIntegral.hasDerivAt_integral_of_dominated_loc_of_deriv_le (F:=fun r t=>ee k t*f r t) (F':=fun r t=>ee k t*g r t) (bound:=fun _=>C) (Metric.closedBall_mem_nhds r one_pos) (.of_forall fun _=>Continuous.aestronglyMeasurable (by fun_prop)) (Continuous.intervalIntegrable (by fun_prop) _ _) (Continuous.aestronglyMeasurable (by fun_prop)) (.of_forall fun t a x b=>h (x,t) ⟨b,Set.uIoc_subset_uIcc a⟩) intervalIntegrable_const (.of_forall fun t _ x _=>(D x t).const_mul _)).2.const_mul _
lemma Rmd {f g:ℝ→ℝ→ℝ} (D:∀r t,HasDerivAt (f · t) (g r t) r) (hf:C2 f) (hg:C2 g) (t r) : HasDerivAt (fun r=>Rm (f r) t) (Rm (g r) t) r := (D r t).fun_sub (.fun_sum fun k _=>(Pjd D hf hg k r).mul_const _)
variable (X:LN.Facts)
include X
lemma twoL {m} (hm:m<3) (F G H:ℝ→ℝ→ℝ) (hF:C2 F) (hG:C2 G) (hH:C2 H) (D:∀r z,HasDerivAt (F · z) (G r z) r) (E:∀r z,HasDerivAt (F r) (H r z) z) (w:∀z,F (gr 64) z=0) {c d} (hc:c≤gz 0) (hd:gz nzz≤d) : 0≤I 0 (gr 64) c d (fun r z=>pm m r z*F r z^2+0.499928*(G r z^2+H r z^2))+∑k∈range 8,ov m k F^2 := by
  have T:=two X hm hF hG hH D E w
  --> T : 0 ≤ (IB fun r z => pm m r z * F r z ^ 2 + 0.499928 * (G r z ^ 2 + H r z ^ 2)) + ∑ k ∈ range 8, ov m k F ^ 2
  rw [IB,X.1.1] at T
  --> T : 0 ≤ (I 0 (gr 64) (gz 0) (gz nzz) …) + ∑ k ∈ range 8, ov m k F ^ 2
  have l:0≤gr 64:=by linarith [X.1.2.1]
  obtain ⟨w0,b0⟩:=X.2.2.2.2.2.2.1
  --> w0 : 9000 ≤ cw 0 0;  b0 : gr 64 ≤ 2.21
  have V:∀r z,z≤ -400∨400≤z→ -0.1≤pm m r z:=fun r z h=>by
    --> r z : ℝ;  h : z ≤ -400 ∨ 400 ≤ z  ⊢ -0.1 ≤ pm m r z
    have a:ons (cw 0 0) (r^2) z≤ om (r^2) z:=le_sup' (fun c:ℕ×ℕ=>ons (cw c.1 c.2) (r^2) z) (show (0,0)∈cells from mem_insert_self _ _)
    have b:0≤∑n∈range nq,cq n*sof 0 (1/√(cw 0 0+cv n)) (r^2+(z-cz n)^2):=sum_nonneg fun n h=>mul_nonneg (X.2.2.1.2 n (mem_range.1 h)).1 (mul_nonneg (by positivity) (boys_nonneg _ _))
    have c:1/√(2*π*cw 0 0)≤1/230:=one_div_le_one_div_of_le (by norm_num) (le_sqrt_of_sq_le (by nlinarith only [w0,pi_gt_three]))
    have d:∑n∈range 5,nZ n*(1/√(r^2+(z-nP n)^2+0.000002^2))≤∑n∈range 5,nZ n*(1/395):=sum_le_sum fun n _=>mul_le_mul_of_nonneg_left (one_div_le_one_div_of_le (by norm_num) (le_sqrt_of_sq_le (by
      --> n : ℕ;  x✝ : n ∈ range 5  ⊢ 395 ^ 2 ≤ r ^ 2 + (z - nP n) ^ 2 + 2e-6 ^ 2
      have: -5≤nP n∧nP n≤5:=by unfold nP;/-> ⊢ (-5 ≤ if n = 0 then -2.57 else if n = 1 then 0 else if n = 2 then 2.57 else if n = 3 then -4.794 else 4.794) ∧ (if n = 0 then -2.57 else if n = 1 then 0 else if n = 2 then 2.57 else if n = 3 then -4.794 else 4.794) ≤ 5 -/ split_ifs <;> norm_num
      rcases h with h|h <;> nlinarith only [h,this.1,this.2,sq_nonneg r]))) (nZp n)
    have e:∑n∈range 5,nZ n*(1/395)=18/395:=by norm_num [sum_range_succ,nZ]
    have f:0≤0.499928*(m:ℝ)^2*cen r:=by unfold cen;/-> ⊢ 0 ≤ 0.499928 * ↑m ^ 2 * (1 / (r ^ 2 + 1e-6)) -/ positivity
    unfold ons at a;unfold pm pot;/-> a : ∑ n ∈ range nq, cq n * sof 0 (1 / √(cw 0 0 + cv n)) (r ^ 2 + (z - cz n) ^ 2) - 1 / √(2 * π * cw 0 0) ≤ om (r ^ 2) z  ⊢ -0.1 ≤ om (r ^ 2) z - ∑ n ∈ range 5, nZ n * (1 / √(r ^ 2 + (z - nP n) ^ 2 + 2e-6 ^ 2)) - fermi + 0.499928 * ↑m ^ 2 * cen r -/ linarith [X.2.2.1.1]
  have O:∀c d,c≤d→(d≤ -400∨400≤c)→0≤I 0 (gr 64) c d (fun r z=>pm m r z*F r z^2+0.499928*(G r z^2+H r z^2)):=fun c d o h=>by
    --> hc : c✝ ≤ gz 0;  hd : gz nzz ≤ d✝;  o : c ≤ d;  h : d ≤ -400 ∨ 400 ≤ c
    --> ⊢ 0 ≤ I 0 (gr 64) c d fun r z => pm m r z * F r z ^ 2 + 0.499928 * (G r z ^ 2 + H r z ^ 2)
    rw [Iw l o _];refine intervalIntegral.integral_nonneg o fun z hz=>?_
    --> z : ℝ;  hz : z ∈ Set.Icc c d
    --> ⊢ 0 ≤ J 0 (gr 64) fun r => r * (pm m r z * F r z ^ 2 + 0.499928 * (G r z ^ 2 + H r z ^ 2))
    have a:=Jd (a:=0) (b:=gr 64) (f:=fun x=>x^2*F x z^2) (g:=fun x=>2*x*F x z^2+2*x^2*F x z*G x z) (fun x=>((hasDerivAt_pow 2 x).fun_mul ((D x z).fun_pow 2)).congr_deriv (by simp;ring)) (by fun_prop)
    --> a : (J 0 (gr 64) fun x => 2 * x * F x z ^ 2 + 2 * x ^ 2 * F x z * G x z) = gr 64 ^ 2 * F (gr 64) z ^ 2 - 0 ^ 2 * F 0 z ^ 2
    refine le_of_eq_of_le (by rw [Jm,a];simp [w]) (Jl l (fun x=>(-0.1)*(2*x*F x z^2+2*x^2*F x z*G x z)) _ fun r p q=>?_)
    --> r : ℝ;  p : 0 ≤ r;  q : r ≤ gr 64  ⊢ -0.1 * (2 * r * F r z ^ 2 + 2 * r ^ 2 * F r z * G r z) ≤ …
    have v:=V r z (h.imp hz.2.trans fun h=>h.trans hz.1)
    --> v : -0.1 ≤ pm m r z
    have s:r^2≤4.9:=by nlinarith only [p,q,b0]
    linarith only [mul_le_mul_of_nonneg_right v (mul_nonneg p (sq_nonneg (F r z))),mul_le_mul_of_nonneg_right s (mul_nonneg p (sq_nonneg (G r z))),mul_nonneg p (sq_nonneg (G r z)),mul_nonneg p (sq_nonneg (H r z)),mul_nonneg p (sq_nonneg (F r z+r*G r z))]
  rw [I] at T ⊢
  --> T : 0 ≤ (J 0 (gr 64) fun r => r * J (gz 0) (gz nzz) fun z => …) + ∑ k ∈ range 8, ov m k F ^ 2
  --> ⊢ 0 ≤ (J 0 (gr 64) fun r => r * J c d fun z => …) + ∑ k ∈ range 8, ov m k F ^ 2
  have a:=O c _ hc (.inl X.2.1.1)
  --> a : 0 ≤ I 0 (gr 64) c (gz 0) fun r z => pm m r z * F r z ^ 2 + 0.499928 * (G r z ^ 2 + H r z ^ 2)
  have b:=O _ d hd (.inr X.2.1.2.1)
  --> b : 0 ≤ I 0 (gr 64) (gz nzz) d fun r z => pm m r z * F r z ^ 2 + 0.499928 * (G r z ^ 2 + H r z ^ 2)
  have e:=Ig (F:=fun r z=>pm m r z*F r z^2+0.499928*(G r z^2+H r z^2)) (fun i=>if i=0 then 0 else gr 64) (fun j=>if j=0 then c else if j=1 then gz 0 else if j=2 then gz nzz else d) 1 3 (by fun_prop)
  simp [sum_range_succ] at e
  --> e : (((I 0 (gr 64) c (gz 0) fun r z => pm m r z * F r z ^ 2 + 0.499928 * (G r z ^ 2 + H r z ^ 2)) + I 0 (gr 64) (gz 0) (gz nzz) fun r z => pm m r z * F r z ^ 2 + 0.499928 * (G r z ^ 2 + H r z ^ 2)) + I 0 (gr 64) (gz nzz) d fun r z => pm m r z * F r z ^ 2 + 0.499928 * (G r z ^ 2 + H r z ^ 2)) = I 0 (gr 64) c d fun r z => pm m r z * F r z ^ 2 + 0.499928 * (G r z ^ 2 + H r z ^ 2)
  simp only [I] at a b e;linarith only [a,b,e,T]
macro "C3 " f:term:max : term => `(Continuous fun p:ℝ×ℝ×ℝ=>$f p.1 p.2.1 p.2.2)
set_option maxHeartbeats 2000000 in
lemma three (F G H A:ℝ→ℝ→ℝ→ℝ) (hF:C3 F) (hG:C3 G) (hH:C3 H) (hA:C3 A) (D:∀z r t,HasDerivAt (F · z t) (G r z t) r) (E:∀r z t,HasDerivAt (F r · t) (H r z t) z) (B:∀r z t,HasDerivAt (F r z) (r*A r z t) t) (p:∀r z,F r z π=F r z (-π)) (w:∀z t,F (gr 64) z t=0) {c d} (hc:c≤gz 0) (hd:gz nzz≤d) : 0≤I 0 (gr 64) c d (fun r z=>J (-π) π fun t=>pot r z*F r z t^2+0.499928*(G r z t^2+H r z t^2+A r z t^2))+∑l,nn l*∑k∈range 8,ov (mm l) k (fun r z=>Pj l fun t=>F r z t)^2 := by
  have l:0≤gr 64:=by linarith [X.1.2.1]
  have o:c≤d:=by linarith [X.2.1.1,X.2.1.2.1]
  let P:=fun l r z=>pm (mm l) r z*Pj l (fun t=>F r z t)^2+0.499928*(Pj l (fun t=>G r z t)^2+Pj l (fun t=>H r z t)^2)
  let R:=fun r z t=>pm 2 r z*Rm (fun t=>F r z t) t^2+0.499928*(Rm (fun t=>G r z t) t^2+Rm (fun t=>H r z t) t^2)
  have cP:∀l,C2 (P l):=fun l=>by unfold P;/-> l : Fin 3  ⊢ Continuous fun p => pm (mm l) p.1 p.2 * (Pj l fun t => F p.1 p.2 t) ^ 2 + 0.499928 * ((Pj l fun t => G p.1 p.2 t) ^ 2 + (Pj l fun t => H p.1 p.2 t) ^ 2) -/ fun_prop
  have cR:C3 R:=by unfold R;/-> ⊢ Continuous fun p => pm 2 p.1 p.2.1 * Rm (fun t => F p.1 p.2.1 t) p.2.2 ^ 2 + 0.499928 * (Rm (fun t => G p.1 p.2.1 t) p.2.2 ^ 2 + Rm (fun t => H p.1 p.2.1 t) p.2.2 ^ 2) -/ fun_prop
  have a:∀l,0≤nn l*(I 0 (gr 64) c d (P l)+∑k∈range 8,ov (mm l) k (fun r z=>Pj l fun t=>F r z t)^2):=fun l=>mul_nonneg (nnp l).le (twoL X (by unfold mm;split_ifs <;> omega) (fun r z=>Pj l fun t=>F r z t) (fun r z=>Pj l fun t=>G r z t) (fun r z=>Pj l fun t=>H r z t) (by fun_prop) (by fun_prop) (by fun_prop) (fun r z=>Pjd (D z) (by fun_prop) (by fun_prop) l r) (fun r z=>Pjd (E r) (by fun_prop) (by fun_prop) l z) (by simp [Pj,w,J]) hc hd)
  have b:∀s,0≤I 0 (gr 64) c d (R · · s):=fun s=>by
    --> s : ℝ  ⊢ 0 ≤ I 0 (gr 64) c d fun x1 x2 => R x1 x2 s
    simpa [ov,vv,R] using twoL X (m:=2) (by omega) (fun r z=>Rm (fun t=>F r z t) s) (fun r z=>Rm (fun t=>G r z t) s) (fun r z=>Rm (fun t=>H r z t) s) (by fun_prop) (by fun_prop) (by fun_prop) (fun r z=>Rmd (D z) (by fun_prop) (by fun_prop) s r) (fun r z=>Rmd (E r) (by fun_prop) (by fun_prop) s z) (by simp [Rm,Pj,w,J]) hc hd
  have k:∀r z,nn 0*P 0 r z+nn 1*P 1 r z+nn 2*P 2 r z+J (-π) π (fun t=>R r z t)≤J (-π) π fun t=>pot r z*F r z t^2+0.499928*(G r z t^2+H r z t^2+A r z t^2):=fun r z=>by
    --> r z : ℝ  ⊢ (nn 0 * P 0 r z + nn 1 * P 1 r z + nn 2 * P 2 r z + J (-π) π fun t => R r z t) ≤ …
    have h:=mul_le_mul_of_nonneg_left (wirt (f:=fun t=>F r z t) (by fun_prop) (by fun_prop) (B r z) (p r z)) (show 0≤cen r by unfold cen;/-> ⊢ 0 ≤ 1 / (r ^ 2 + 1e-6) -/ positivity)
    --> h : cen r * ((4 * J (-π) π fun t => F r z t ^ 2) - 8 * π * (Pj 0 fun t => F r z t) ^ 2 - 3 * π * ((Pj 1 fun t => F r z t) ^ 2 + (Pj 2 fun t => F r z t) ^ 2)) ≤ cen r * J (-π) π fun t => (r * A r z t) ^ 2
    have i:=mul_le_mul_of_nonneg_right (show cen r*r^2≤1 by unfold cen;field_simp;norm_num) (show 0≤J (-π) π (fun t=>A r z t^2) from intervalIntegral.integral_nonneg pil.le fun _ _=>sq_nonneg _)
    --> i : (cen r * r ^ 2 * J (-π) π fun t => A r z t ^ 2) ≤ 1 * J (-π) π fun t => A r z t ^ 2
    simp only [mul_pow,Jm] at h
    --> h : … ≤ cen r * (r ^ 2 * J (-π) π fun x => A r z x ^ 2)
    simp (disch:=fun_prop) only [R,Ja,Jm,pyth]
    --> ⊢ … + (pm 2 r z * ((J (-π) π fun t => F r z t ^ 2) - ∑ k, nn k * (Pj k fun t => F r z t) ^ 2) + 0.499928 * ((J (-π) π fun t => G r z t ^ 2) - ∑ k, nn k * (Pj k fun t => G r z t) ^ 2 + ((J (-π) π fun t => H r z t ^ 2) - ∑ k, nn k * (Pj k fun t => H r z t) ^ 2))) ≤ (pot r z * J (-π) π fun t => F r z t ^ 2) + 0.499928 * (((J (-π) π fun t => G r z t ^ 2) + J (-π) π fun t => H r z t ^ 2) + J (-π) π fun x => A r z x ^ 2)
    simp only [P,Fin.sum_univ_three,nn,mm,pm,Fin.reduceEq,if_true,if_false];push_cast;linarith only [h,i]
  clear_value P R
  have e:0≤I 0 (gr 64) c d fun r z=>J (-π) π fun t=>R r z t:=by
    refine le_of_le_of_eq (show 0≤J (-π) π _ from intervalIntegral.integral_nonneg pil.le fun s _=>b s) ?_
    --> ⊢ (J (-π) π fun s => I 0 (gr 64) c d fun x1 x2 => R x1 x2 s) = …
    simp only [I];rw [Jw pil.le l _];refine Je fun r=>?_
    --> r : ℝ
    --> ⊢ (J (-π) π fun x => r * J c d fun z => R r z x) = r * J c d fun z => J (-π) π fun t => R r z t
    rw [Jm,Jw pil.le o _]
  have h:=Il le_rfl l o _ _ (fun r z _ _ _ _=>k r z)
  --> h : (I 0 (gr 64) c d fun r z => nn 0 * P 0 r z + nn 1 * P 1 r z + nn 2 * P 2 r z + J (-π) π fun t => R r z t) ≤ I 0 (gr 64) c d fun r z => J (-π) π fun t => pot r z * F r z t ^ 2 + 0.499928 * (G r z t ^ 2 + H r z t ^ 2 + A r z t ^ 2)
  il at h;rw [Fin.sum_univ_three];/-> h : (nn 0 * I 0 (gr 64) c d (P 0) + nn 1 * I 0 (gr 64) c d (P 1) + nn 2 * I 0 (gr 64) c d (P 2) + I 0 (gr 64) c d fun r z => J (-π) π fun t => R r z t) ≤ …  ⊢ 0 ≤ … + (nn 0 * ∑ k ∈ range 8, (ov (mm 0) k fun r z => Pj 0 fun t => F r z t) ^ 2 + nn 1 * ∑ k ∈ range 8, (ov (mm 1) k fun r z => Pj 1 fun t => F r z t) ^ 2 + nn 2 * ∑ k ∈ range 8, (ov (mm 2) k fun r z => Pj 2 fun t => F r z t) ^ 2) -/ linarith only [h,e,a 0,a 1,a 2]
end W
end
end

-- Module UN
def UN.Facts : Prop :=
  ((∀ «a» : ℕ, «a» < (Numerics.«nra») → ((0 : ℝ) < (Numerics.«ra» «a»))) ∧ ((∀ «a» : ℕ, «a» < (Numerics.«nza») → ((0 : ℝ) < (Numerics.«za» «a»))) ∧ (∀ «p» : ℕ, «p» < (Numerics.«nb») → ((Numerics.«bt» «p») < (3 : ℕ))))) ∧
  (∀ «i» : ℕ, «i» < (9 : ℕ) → ((0 : ℝ) < (Numerics.«bW» … (the rest restates the numerics in Lean)
section

end

-- Module U1
section
noncomputable section
namespace W
open QM Numerics Finset Real
def out : Space→ℝ := {x|2.18^2< sg x}.indicator fun _=>1
@[fun_prop] lemma outs : Slow out := Slow.indicator (by fun_prop) (measurableSet_lt measurable_const sgc.measurable)
lemma oute (x) : out x=if 2.18^2< sg x then 1 else 0 := by simp [out,Set.indicator]
lemma outp (x) : 0≤ out x := by rw [oute];/-> ⊢ 0 ≤ if 2.18 ^ 2 < sg x then 1 else 0 -/ split_ifs <;> norm_num
@[fun_prop] lemma outi (i:Fin 18) : Slow fun x:Config 18=>out (x i) := Slow.of_bounded (outs.measurable.comp (measurable_pi_apply i)) 1 fun x=>by rw [oute];/-> ⊢ |if 2.18 ^ 2 < sg (x i) then 1 else 0| ≤ 1 -/ split_ifs <;> norm_num
lemma tail {a:ℝ} (h:0<a) (c d:ℝ) : ∫r in Set.Ioi (2.18:ℝ),r*(c+d*r^2)*exp (-a*r^2)=(c/(2*a)+d/(2*a^2)+d/(2*a)*2.18^2)*exp (-a*2.18^2) := by
  have i:∀n:ℕ,Integrable fun r:ℝ=>r^n*exp (-a*r^2):=fun n=>by simpa using integrable_rpow_mul_exp_neg_mul_sq h (s:=n) (by linarith [n.cast_nonneg (α:=ℝ)])
  have D:∀r,HasDerivAt (fun r=> -((c/(2*a)+d/(2*a^2)+d/(2*a)*r^2)*exp (-a*r^2))) (r*(c+d*r^2)*exp (-a*r^2)) r:=fun r=>((((hasDerivAt_pow 2 r).const_mul _).const_add _).fun_mul ((hasDerivAt_pow 2 r).const_mul _).exp).fun_neg.congr_deriv (by norm_num;field_simp;/-> r : ℝ  ⊢ r * (c * a + d + a * d * r ^ 2 + -d) = a * r * (c + d * r ^ 2) -/ ring)
  have j:Integrable fun r=>r*(c+d*r^2)*exp (-a*r^2):=(((i 1).const_mul c).add ((i 3).const_mul d)).congr (.of_forall fun r=>by simp only [Pi.add_apply];/-> r : ℝ  ⊢ c * (r ^ 1 * rexp (-a * r ^ 2)) + d * (r ^ 3 * rexp (-a * r ^ 2)) = r * (c + d * r ^ 2) * rexp (-a * r ^ 2) -/ ring)
  have k:Integrable fun r=> -((c/(2*a)+d/(2*a^2)+d/(2*a)*r^2)*exp (-a*r^2)):=(((i 0).const_mul (-(c/(2*a)+d/(2*a^2)))).add ((i 2).const_mul (-d/(2*a)))).congr (.of_forall fun r=>by simp only [Pi.add_apply];/-> r : ℝ  ⊢ -(c / (2 * a) + d / (2 * a ^ 2)) * (r ^ 0 * rexp (-a * r ^ 2)) + -d / (2 * a) * (r ^ 2 * rexp (-a * r ^ 2)) = -((c / (2 * a) + d / (2 * a ^ 2) + d / (2 * a) * r ^ 2) * rexp (-a * r ^ 2)) -/ ring)
  rw [integral_Ioi_of_hasDerivAt_of_tendsto' (fun r _=>D r) j.integrableOn (tendsto_zero_of_hasDerivAt_of_integrableOn_Ioi (a:=0) (fun r _=>D r) j.integrableOn k.integrableOn)];/-> ⊢ 0 - -(… * rexp (-a * 2.18 ^ 2)) = (c / (2 * a) + d / (2 * a ^ 2) + d / (2 * a) * 2.18 ^ 2) * rexp (-a * 2.18 ^ 2) -/ ring
lemma nuce : nuclei=nucleiOf 5 nZ nX := by simp [nuclei,nucleiOf,List.range_succ,nZ,nX,nP]
abbrev SS := molecule 18 9 nuclei
def vn (x:Space) := ∑n∈range 5,nZ n*(1/‖x-!₂[nX n 0,nX n 1,nX n 2]‖)
@[fun_prop] lemma vnw : Weight vn := by unfold vn;fun_prop
@[fun_prop] lemma vni (i:Fin 18) : Weight fun x:Config 18=>vn (x i) := by unfold vn;/-> ⊢ Weight fun x => ∑ n ∈ range 5, nZ n * (1 / ‖x i - !₂[nX n 0, nX n 1, nX n 2]‖) -/ fun_prop
lemma pote (x) : SS.potential x=∑i,∑j∈Iio i,1/‖x i-x j‖-∑i,vn (x i)+enn := by
  simp only [SS,molecule,coulomb,nuce,sum_nucleiOf,nuclearRepulsion_nucleiOf,sum_sub_distrib,vn,mul_one_div,enn]
lemma nZq (n) : 0≤nZ n := by unfold nZ;split_ifs <;> norm_num
lemma nZs : ∑n∈range 5,nZ n=18 := by norm_num [sum_range_succ,nZ]
lemma comp {v:Space→ℝ} {c:ℝ} {f} (hv:∀i,Weight fun x:Config 18=>v (x i)) (t:Test f) (h:∀ᵐx,∑i,v (x i)+c≤SS.potential x) : ∑i,((∫x,gradSqOf i f x)/2+∫x,v (x i)*f x^2)+c*∫x,f x^2≤SS.energy f := by
  have w:Weight SS.potential:=Weight.molecule _ _
  have i0:∀V:Config 18→ℝ,Weight V→Integrable fun x=>V x*f x^2:=by intros;/-> a✝ : Weight V✝  ⊢ Integrable (fun x => V✝ x * f x ^ 2) volume -/ fun_prop
  have i2:=integrable_finset_sum univ fun i _=>i0 _ (hv i)
  --> i2 : Integrable (fun a => ∑ i, v (a i) * f a ^ 2) volume
  have k:∫x,(∑i,v (x i)+c)*f x^2≤∫x,SS.potential x*f x^2:=integral_mono_ae (by simp only [add_mul,sum_mul];exact i2.add (by fun_prop)) (by fun_prop) (h.mono fun x h=>mul_le_mul_of_nonneg_right h (sq_nonneg _))
  simp only [add_mul,sum_mul] at k
  --> k : ∫ (x : Config 18), ∑ i, v (x i) * f x ^ 2 + c * f x ^ 2 ≤ ∫ (x : Fin 18 → Space), SS.potential x * f x ^ 2
  rw [integral_add i2 (by fun_prop),integral_finsetSum _ fun i _=>i0 _ (hv i),integral_const_mul] at k
  --> k : ∑ i, ∫ (a : Config 18), v (a i) * f a ^ 2 ∂volume + c * ∫ (a : Config 18), f a ^ 2 ∂volume ≤ …
  rw [energy_eq w t.trial,sum_add_distrib];simp only [show ∀i,SS.mass i=1 from fun _=>rfl,mul_one];/-> ⊢ (∑ x, (∫ (x_1 : Config 18), gradSqOf x f x_1) / 2 + ∑ x, ∫ (x_1 : Config 18), v (x_1 x) * f x_1 ^ 2) + c * ∫ (x : Config 18), f x ^ 2 ≤ ∑ x, (∫ (x_1 : Config 18), gradSqOf x f x_1) / 2 + ∫ (x : Fin 18 → Space), SS.potential x * f x ^ 2 -/ linarith
lemma crude : AtLeast SS (-2916) := fun f t _=>by
  --> ⊢ -2916 * ∫ (x : Fin 18 → Space), f x ^ 2 ≤ SS.energy f
  have e:0≤enn:=sum_nonneg fun a _=>sum_nonneg fun b _=>by have:=nZq a;have:=nZq b;/-> a : ℕ;  x✝¹ : a ∈ range 5;  b : ℕ;  x✝ : b ∈ range a;  this✝ : 0 ≤ nZ a;  this : 0 ≤ nZ b  ⊢ 0 ≤ nZ a * nZ b / √(∑ k ∈ range 3, (nX a k - nX b k) ^ 2) -/ positivity
  have c:=comp (v:=fun x=> -vn x) (c:=0) (by intro;fun_prop) t (.of_forall fun x=>by
    --> x : Fin 18 → Space  ⊢ ∑ i, -vn (x i) + 0 ≤ SS.potential x
    have:0≤∑i,∑j∈Iio i,1/‖x i-x j‖:=by positivity
    rw [pote,sum_neg_distrib];/-> ⊢ -∑ x_1, vn (x x_1) + 0 ≤ ∑ i, ∑ j < i, 1 / ‖x i - x j‖ - ∑ i, vn (x i) + enn -/ linarith)
  --> c : ∑ i, ((∫ (x : Config 18), gradSqOf i f x) / 2 + ∫ (x : Config 18), -vn (x i) * f x ^ 2) + 0 * ∫ (x : Config 18), f x ^ 2 ≤ SS.energy f
  have h:=sum_le_sum fun i (_:i∈univ)=>lift₁ (t:=(∅:Finset ℕ)) (M:=0) (f:=0) (v:=fun x=> -vn x) (e:=-162) t i (by fun_prop) (by simp) fun u tu=>by
    --> i : Fin 18;  x✝ : i ∈ univ;  u : Space → ℝ;  tu : Test u
    --> ⊢ -162 * ∫ (y : Space), u y ^ 2 ≤ form₁ (fun x => -vn x) u u + ∑ a ∈ ∅, ∑ b ∈ ∅, 0 a b * ((∫ (y : Space), 0 a y * u y) * ∫ (y : Space), 0 b y * u y)
    have k:=sum_le_sum fun n (_:n∈range 5)=>mul_le_mul_of_nonneg_left (coulomb_le tu !₂[nX n 0,nX n 1,nX n 2] 18) (nZq n)
    --> k : ∑ i ∈ range 5, nZ i * (2 * 18 * ∫ (x : Space), 1 / ‖x - !₂[nX i 0, nX i 1, nX i 2]‖ * u x ^ 2) ≤ ∑ i ∈ range 5, nZ i * ((∫ (x : Space), gradSq u x) + 18 ^ 2 * ∫ (x : Space), u x ^ 2)
    simp only [mul_left_comm (nZ _) (2*18),←mul_sum,←sum_mul,nZs] at k
    --> k : 2 * 18 * ∑ i ∈ range 5, nZ i * … ≤ 18 * …
    rw [form₁_self (by fun_prop) tu.trial]
    --> ⊢ -162 * ∫ (y : Space), u y ^ 2 ≤ ((∫ (x : Space), gradSq u x) / 2 + ∫ (x : Space), -vn x * u x ^ 2) + …
    simp (disch:=fun_prop) only [sum_empty,neg_mul,integral_neg,vn,sum_mul,mul_assoc,integral_finsetSum,integral_const_mul];/-> ⊢ -(162 * ∫ (y : Space), u y ^ 2) ≤ ((∫ (x : Space), gradSq u x) / 2 + -∑ x ∈ range 5, nZ x * ∫ (a : Space), 1 / ‖a - !₂[nX x 0, nX x 1, nX x 2]‖ * u a ^ 2) + 0 -/ linarith
  --> h : ∑ i, -162 * ∫ (x : Config 18), f x ^ 2 ≤ ∑ i, (((∫ (x : Config 18), gradSqOf i f x) / 2 + ∫ (x : Config 18), -vn (x i) * f x ^ 2) + ∑ a ∈ ∅, ∑ b ∈ ∅, 0 a b * rdm₁ f i (0 a) (0 b))
  simp only [sum_empty,add_zero] at h
  --> h : ∑ i, -162 * ∫ (x : Config 18), f x ^ 2 ≤ ∑ i, ((∫ (x : Config 18), gradSqOf i f x) / 2 + ∫ (x : Config 18), -vn (x i) * f x ^ 2)
  simp only [card_empty,Nat.cast_zero,zero_mul,add_zero,sum_const,card_univ,Fintype.card_fin,nsmul_eq_mul] at h
  --> h : ↑18 * (-162 * ∫ (x : Config 18), f x ^ 2) ≤ …
  push_cast at h;/-> h : 18 * (-162 * ∫ (x : Config 18), f x ^ 2) ≤ … -/ linarith
def hh (x:Space) := min (π/2) (max 0 (18*(sg x-2.18^2)))
@[fun_prop] lemma hht : Tempered hh := by unfold hh sg;/-> ⊢ Tempered fun x => min (π / 2) (max 0 (18 * (x.ofLp 0 ^ 2 + x.ofLp 1 ^ 2 - 2.18 ^ 2))) -/ fun_prop
lemma hhp (x) : 0≤hh x := by unfold hh;/-> ⊢ 0 ≤ min (π / 2) (max 0 (18 * (sg x - 2.18 ^ 2))) -/ positivity
lemma hh0 {x} (h:¬2.18^2< sg x) : hh x=0 := by rw [hh,max_eq_left (by linarith),min_eq_right (by positivity)]
lemma hh1 {x} (h:¬sg x<2.2^2) : hh x=π/2 := min_eq_left (le_max_of_le_right (by linarith [pi_lt_d2]))
lemma pmin {E} [NormedAddCommGroup E] [NormedSpace ℝ E] {f:E→ℝ} (h:Continuous f) (c v x) : pd v (fun y=>min c (f y)) x=if f x<c then pd v f x else 0 := by
  unfold pd;split_ifs with k
  --> k : f x < c  ⊢ (fderiv ℝ (fun y => min c (f y)) x) v = (fderiv ℝ f x) v
  · rw [Filter.EventuallyEq.fderiv_eq (f:=f) (((h.tendsto x).eventually (gt_mem_nhds k)).mono fun y h=>min_eq_right h.le)]
  --> k : ¬f x < c  ⊢ (fderiv ℝ (fun y => min c (f y)) x) v = 0
  · rw [IsLocalMax.fderiv_eq_zero (.of_forall fun y=>by simp [not_lt.1 k])];/-> ⊢ 0 v = 0 -/ rfl
lemma hhg (x) : gradSq hh x≤6273*out x := by
  rw [oute];split_ifs with k
  --> k : 2.18 ^ 2 < sg x  ⊢ gradSq hh x ≤ 6273 * 1
  · have e:(fun y=>max 0 (18*(sg y-2.18^2)))=ᶠ[nhds x] fun y=>18*(y 0^2+y 1^2-2.18^2):=((sgc.tendsto x).eventually (lt_mem_nhds k)).mono fun y h=>max_eq_right (by linarith)
    have d:∀v,pd v (fun y=>max 0 (18*(sg y-2.18^2))) x=pd v (fun y:Space=>18*(y 0^2+y 1^2-2.18^2)) x:=fun v=>by unfold pd;/-> v : Space  ⊢ (fderiv ℝ (fun y => max 0 (18 * (sg y - 2.18 ^ 2))) x) v = (fderiv ℝ (fun y => 18 * (y.ofLp 0 ^ 2 + y.ofLp 1 ^ 2 - 2.18 ^ 2)) x) v -/ rw [e.fderiv_eq]
    unfold gradSq hh;simp (disch:=fun_prop) only [pmin,d];split_ifs with l
    --> l : max 0 (18 * (sg x - 2.18 ^ 2)) < π / 2
    --> ⊢ ∑ x_1, pd (unit x_1) (fun y => 18 * (y.ofLp 0 ^ 2 + y.ofLp 1 ^ 2 - 2.18 ^ 2)) x ^ 2 ≤ 6273 * 1
    · have:=(max_lt_iff.1 l).2
      --> this : 18 * (sg x - 2.18 ^ 2) < π / 2
      simp (disch:=fun_prop) only [pd_const_mul,pd_sub,pd_add,pd_pow,pd_coord,pd_const,Fin.sum_univ_three]
      simp;unfold sg at this;/-> this : 18 * (x.ofLp 0 ^ 2 + x.ofLp 1 ^ 2 - 2.18 ^ 2) < π / 2  ⊢ (18 * (2 * x.ofLp 0)) ^ 2 + (18 * (2 * x.ofLp 1)) ^ 2 ≤ 6273 -/ linarith [pi_lt_d2]
    --> l : ¬max 0 (18 * (sg x - 2.18 ^ 2)) < π / 2  ⊢ ∑ x, 0 ^ 2 ≤ 6273 * 1
    · simp
  --> k : ¬2.18 ^ 2 < sg x  ⊢ gradSq hh x ≤ 6273 * 0
  · have:IsLocalMin hh x:=.of_forall fun y=>by simpa [hh0 k] using hhp y
    simp [gradSq,pd,this.fderiv_eq_zero]
def th (x:Config 18) := min (π/2) (∑i,hh (x i))
@[fun_prop] lemma tht : Tempered th := by unfold th hh sg;/-> ⊢ Tempered fun x => min (π / 2) (∑ i, min (π / 2) (max 0 (18 * ((x i).ofLp 0 ^ 2 + (x i).ofLp 1 ^ 2 - 2.18 ^ 2)))) -/ fun_prop
lemma thg (i) : ∀ᵐx,gradSqOf i th x≤6273*out (x i) := by
  filter_upwards [ae_all_iff.2 (ae_particle (N:=18) hht.ae_differentiableAt)] with x h
  --> x : Config 18;  h : ∀ (i : Fin 18), DifferentiableAt ℝ hh (x i)
  refine le_trans (sum_le_sum fun k _=>?_) (hhg (x i))
  --> k : Fin 3;  x✝ : k ∈ univ  ⊢ pd (unitOf i k) th x ^ 2 ≤ pd (unit k) hh (x i) ^ 2
  unfold th;rw [pmin (by unfold hh;fun_prop)];split_ifs
  --> h✝ : ∑ i, hh (x i) < π / 2
  --> ⊢ pd (unitOf i k) (fun x => ∑ i, hh (x i)) x ^ 2 ≤ pd (unit k) hh (x i) ^ 2
  · rw [pd_sum]
    --> ⊢ (∑ i_1, pd (unitOf i k) (fun x => hh (x i_1)) x) ^ 2 ≤ pd (unit k) hh (x i) ^ 2
    · simp [pd_particle _ _ _ (h _)]
    --> ⊢ ∀ i ∈ univ, DifferentiableAt ℝ (fun x => hh (x i)) x
    · exact fun j _=>DifferentiableAt.comp (g:=hh) (f:=fun y:Config 18=>y j) x (h j) (differentiableAt_apply (𝕜:=ℝ) j x)
  --> h✝ : ¬∑ i, hh (x i) < π / 2  ⊢ 0 ^ 2 ≤ pd (unit k) hh (x i) ^ 2
  · simpa using sq_nonneg _
lemma upper (X:∃f:Config 18→ℝ,Trial f∧Pauli 9 f∧∫x,f x^2=1∧SS.energy f≤ehf∧∫x,(∑i,out (x i))*f x^2=leak) {E:ℝ} (h:ehf+6000*leak<E) (l:E≤ -80) : Regular (SS.confine region)∧quantity<E := by
  obtain ⟨f,t,p,n,e,L⟩:=X
  --> f : Config 18 → ℝ;  t : Trial f;  p : Pauli 9 f;  n : ∫ (x : Config 18), f x ^ 2 = 1
  --> e : SS.energy f ≤ ehf;  L : ∫ (x : Config 18), (∑ i, out (x i)) * f x ^ 2 = leak
  have w:Weight SS.potential:=Weight.molecule _ _
  have P:∀g:ℝ→ℝ,Pauli 9 fun x=>g (th x)*f x:=fun g i j a b x=>by
    --> g : ℝ → ℝ;  i j : Fin 18;  a : i ≠ j;  b : ↑i < 9 ↔ ↑j < 9;  x : Fin 18 → Space
    --> ⊢ (fun x => g (th x) * f x) (x ∘ ⇑(Equiv.swap i j)) = -(fun x => g (th x) * f x) x
    simp only [p i j a b x,th,Function.comp_apply,Equiv.sum_comp (Equiv.swap i j) (fun i=>hh (x i)),mul_neg]
  have tc:Trial fun x=>cos (th x)*f x:=by fun_prop
  have ts:Trial fun x=>sin (th x)*f x:=by fun_prop
  have A:Admits (SS.confine region).Allowed _:=admits_confined (region:=region) tc (P cos) fun x h i=>by
    --> x : Config 18;  h : cos (th x) * f x ≠ 0;  i : Fin 18  ⊢ x i ∈ region
    by_contra k;apply h
    --> k : x i ∉ region  ⊢ cos (th x) * f x = 0
    rw [th,min_eq_left ((hh1 k).ge.trans (single_le_sum (fun i _=>hhp (x i)) (mem_univ i)))];/-> ⊢ cos (π / 2) * f x = 0 -/ simp
  --> A : Admits (SS.confine region).Allowed fun x => cos (th x) * f x
  have B:=crude.admits w ((smoothable_pauli 9).admits ts (P sin))
  --> B : -2916 * ∫ (x : Config 18), (sin (th x) * f x) ^ 2 ≤ SS.energy fun x => sin (th x) * f x
  have N:(∫x,(cos (th x)*f x)^2)+∫x,(sin (th x)*f x)^2=1:=by
    rw [←integral_add (by fun_prop) (by fun_prop)];/-> ⊢ ∫ (a : Config 18), (cos (th a) * f a) ^ 2 + (sin (th a) * f a) ^ 2 = 1 -/ simpa [mul_pow,←add_mul] using n
  have S:∫x,(sin (th x)*f x)^2≤leak:=L ▸ integral_mono (by fun_prop) (by fun_prop) fun x=>by
    --> x : Config 18  ⊢ (sin (th x) * f x) ^ 2 ≤ (∑ i, out (x i)) * f x ^ 2
    simp only [mul_pow];gcongr
    --> ⊢ sin (th x) ^ 2 ≤ ∑ i, out (x i)
    by_cases k:∃i,2.18^2< sg (x i)
    --> k : ∃ i, 2.18 ^ 2 < sg (x i)
    · obtain ⟨i,k⟩:=k
      --> i : Fin 18;  k : 2.18 ^ 2 < sg (x i)
      refine le_trans ?_ (single_le_sum (fun i _=>outp (x i)) (mem_univ i));rw [oute,if_pos k];/-> ⊢ sin (th x) ^ 2 ≤ 1 -/ exact sin_sq_le_one _
    --> k : ¬∃ i, 2.18 ^ 2 < sg (x i)
    · have k:=not_exists.1 k
      --> k : ∀ (x_1 : Fin 18), ¬2.18 ^ 2 < sg (x x_1)
      simp [th,hh0 (k _),oute,k,min_eq_right pi_div_two_pos.le]
  have K:∀i∈univ,(∫x,gradSqOf i (fun x=>cos (th x)*f x) x)+(∫x,gradSqOf i (fun x=>sin (th x)*f x) x)≤(∫x,gradSqOf i f x)+6273*∫x,out (x i)*f x^2:=fun i _=>by
    --> i : Fin 18;  x✝ : i ∈ univ
    --> ⊢ (∫ (x : Config 18), gradSqOf i (fun x => cos (th x) * f x) x) + ∫ (x : Config 18), gradSqOf i (fun x => sin (th x) * f x) x ≤ (∫ (x : Config 18), gradSqOf i f x) + 6273 * ∫ (x : Config 18), out (x i) * f x ^ 2
    have g:∀{f:Config 18→ℝ},Trial f→Integrable (gradSqOf i f):=fun t=>by unfold gradSqOf;/-> t : Trial f✝  ⊢ Integrable (fun x => ∑ k, pd (unitOf i k) f✝ x ^ 2) volume -/ fun_prop
    rw [←integral_const_mul,←integral_add (g tc) (g ts),←integral_add (g t) (by fun_prop)]
    --> ⊢ ∫ (a : Config 18), gradSqOf i (fun x => cos (th x) * f x) a + gradSqOf i (fun x => sin (th x) * f x) a ∂volume ≤ ∫ (a : Config 18), gradSqOf i f a + 6273 * (out (a i) * f a ^ 2) ∂volume
    refine integral_mono_ae ((g tc).add (g ts)) ((g t).add (by fun_prop)) ?_
    --> ⊢ (fun a => …) ≤ᵐ[volume] fun a => …
    filter_upwards [thg i,t.ae_differentiableAt,tht.ae_differentiableAt] with x a b c
    --> x : Config 18;  a : gradSqOf i th x ≤ 6273 * out (x i);  b : DifferentiableAt ℝ f x
    --> c : DifferentiableAt ℝ th x
    --> ⊢ gradSqOf i (fun x => cos (th x) * f x) x + gradSqOf i (fun x => sin (th x) * f x) x ≤ gradSqOf i f x + 6273 * (out (x i) * f x ^ 2)
    have:gradSqOf i (fun x=>cos (th x)*f x) x+gradSqOf i (fun x=>sin (th x)*f x) x=(sin (th x)^2+cos (th x)^2)*(gradSqOf i f x+gradSqOf i th x*f x^2):=by
      simp only [gradSqOf,pd_mul c.cos b,pd_mul c.sin b,pd_comp (hasDerivAt_cos _) c,pd_comp (hasDerivAt_sin _) c,Fin.sum_univ_three];ring
    rw [this,sin_sq_add_cos_sq];/-> ⊢ 1 * (gradSqOf i f x + gradSqOf i th x * f x ^ 2) ≤ gradSqOf i f x + 6273 * (out (x i) * f x ^ 2) -/ nlinarith only [a,sq_nonneg (f x)]
  have V:(∫x,SS.potential x*(cos (th x)*f x)^2)+∫x,SS.potential x*(sin (th x)*f x)^2=∫x,SS.potential x*f x^2:=by
    rw [←integral_add (by fun_prop) (by fun_prop)];/-> ⊢ ∫ (a : Fin 18 → Space), SS.potential a * (cos (th a) * f a) ^ 2 + SS.potential a * (sin (th a) * f a) ^ 2 = … -/ simp [mul_pow,←add_mul,←mul_add]
  have k:=sum_le_sum K
  --> k : ∑ i, ((∫ (x : Config 18), gradSqOf i (fun x => cos (th x) * f x) x) + ∫ (x : Config 18), gradSqOf i (fun x => sin (th x) * f x) x) ≤ ∑ i, ((∫ (x : Config 18), gradSqOf i f x) + 6273 * ∫ (x : Config 18), out (x i) * f x ^ 2)
  simp (disch:=fun_prop) only [sum_mul,integral_finsetSum] at L
  --> L : ∑ i, ∫ (a : Config 18), out (a i) * f a ^ 2 = leak
  simp only [sum_add_distrib,←mul_sum,L] at k
  --> k : (∑ x, ∫ (x_1 : Config 18), gradSqOf x (fun x => cos (th x) * f x) x_1) + ∑ x, ∫ (x_1 : Config 18), gradSqOf x (fun x => sin (th x) * f x) x_1 ≤ (∑ x, ∫ (x_1 : Config 18), gradSqOf x f x_1) + 6273 * leak
  have s0:0≤∫x,(sin (th x)*f x)^2:=by positivity
  have F:SS.energy (fun x=>cos (th x)*f x)<E*∫x,(cos (th x)*f x)^2:=by
    rw [energy_eq w (by assumption)] at e B ⊢
    --> e : ∑ i, (∫ (x : Config 18), gradSqOf i f x) / (2 * SS.mass i) + ∫ (x : Fin 18 → Space), SS.potential x * f x ^ 2 ≤ ehf
    --> B : … ≤ ∑ i, (∫ (x : Config 18), gradSqOf i (fun x => sin (th x) * f x) x) / (2 * SS.mass i) + ∫ (x : Fin 18 → Space), SS.potential x * (sin (th x) * f x) ^ 2
    --> ⊢ ∑ i, (∫ (x : Config 18), gradSqOf i (fun x => cos (th x) * f x) x) / (2 * SS.mass i) + ∫ (x : Fin 18 → Space), SS.potential x * (cos (th x) * f x) ^ 2 < …
    simp only [show ∀i,SS.mass i=1 from fun _=>rfl,mul_one,←sum_div] at e B ⊢
    --> e : (∑ i, ∫ (x : Config 18), gradSqOf i f x) / 2 + ∫ (x : Fin 18 → Space), SS.potential x * f x ^ 2 ≤ ehf
    --> B : … ≤ (∑ i, ∫ (x : Config 18), …) / 2 + …  ⊢ (∑ i, ∫ (x : Config 18), …) / 2 + … < …
    rw [eq_sub_of_add_eq N];/-> ⊢ … < E * (1 - ∫ (x : Config 18), (sin (th x) * f x) ^ 2) -/ linarith [mul_le_mul_of_nonneg_right l s0]
  have C:=crude.admits w ((smoothable_pauli 9).admits tc (P cos))
  --> C : -2916 * ∫ (x : Config 18), (cos (th x) * f x) ^ 2 ≤ SS.energy fun x => cos (th x) * f x
  have R:Regular (SS.confine region):=(regular_molecule 18 9 nuclei).restrict A (lt_of_le_of_ne (by positivity) fun z=>by rw [←z] at F C;linarith) fun t f g _ _ a b x h=>by
    --> t✝ : Trial f✝;  p : Pauli 9 f✝;  n : ∫ (x : Config 18), f✝ x ^ 2 = 1;  e : SS.energy f✝ ≤ ehf
    --> P : ∀ (g : ℝ → ℝ), Pauli 9 fun x => g (th x) * f✝ x;  tc : Trial fun x => cos (th x) * f✝ x
    --> ts : Trial fun x => sin (th x) * f✝ x
    --> A : Admits (SS.confine region).Allowed fun x => cos (th x) * f✝ x
    --> B : -2916 * ∫ (x : Config 18), (sin (th x) * f✝ x) ^ 2 ≤ SS.energy fun x => sin (th x) * f✝ x
    --> N : (∫ (x : Config 18), (cos (th x) * f✝ x) ^ 2) + ∫ (x : Config 18), (sin (th x) * f✝ x) ^ 2 = 1
    --> S : ∫ (x : Config 18), (sin (th x) * f✝ x) ^ 2 ≤ leak
    --> K : ∀ i ∈ univ, (∫ (x : Config 18), gradSqOf i (fun x => cos (th x) * f✝ x) x) + ∫ (x : Config 18), gradSqOf i (fun x => sin (th x) * f✝ x) x ≤ (∫ (x : Config 18), gradSqOf i f✝ x) + 6273 * ∫ (x : Config 18), out (x i) * f✝ x ^ 2
    --> V : (∫ (x : Fin 18 → Space), SS.potential x * (cos (th x) * f✝ x) ^ 2) + ∫ (x : Fin 18 → Space), SS.potential x * (sin (th x) * f✝ x) ^ 2 = ∫ (x : Fin 18 → Space), SS.potential x * f✝ x ^ 2
    --> L : ∑ i, ∫ (a : Config 18), out (a i) * f✝ a ^ 2 = leak
    --> k : (∑ x, ∫ (x_1 : Config 18), gradSqOf x (fun x => cos (th x) * f✝ x) x_1) + ∑ x, ∫ (x_1 : Config 18), gradSqOf x (fun x => sin (th x) * f✝ x) x_1 ≤ (∑ x, ∫ (x_1 : Config 18), gradSqOf x f✝ x_1) + 6273 * leak
    --> s0 : 0 ≤ ∫ (x : Config 18), (sin (th x) * f✝ x) ^ 2
    --> F : (SS.energy fun x => cos (th x) * f✝ x) < E * ∫ (x : Config 18), (cos (th x) * f✝ x) ^ 2
    --> C : -2916 * ∫ (x : Config 18), (cos (th x) * f✝ x) ^ 2 ≤ SS.energy fun x => cos (th x) * f✝ x;  t : ℝ
    --> g : Config 18 → ℝ;  x✝¹ : Test f;  x✝ : Test g
    --> a : ∀ (x : Fin 18 → Space), f x ≠ 0 → ∀ (i : Fin 18), x i ∈ region
    --> b : ∀ (x : Fin 18 → Space), g x ≠ 0 → ∀ (i : Fin 18), x i ∈ region;  x : Fin 18 → Space
    --> h : (fun x => t * f x + g x) x ≠ 0  ⊢ ∀ (i : Fin 18), x i ∈ region
    by_cases z:f x=0
    --> z : f x = 0
    · exact b x (by simpa [z] using h)
    --> z : ¬f x = 0
    · exact a x z
  exact ⟨R,R.groundEnergy_lt A F⟩
end W
end
end

-- Module U
section
noncomputable section
namespace W
open QM Numerics Finset Real
open Gaussian (line line' line_overlap line_triple line_slopes)
open HermiteGaussian
def pg (i a b:ℕ) (x:Space) := line (ra a) 0 (bl i 0) (x 0)*line (ra a) 0 (bl i 1) (x 1)*line (za b) (zo b) 0 (x 2)
lemma bLe {a b c d n} (h:0<ra a+ra b) (hz:0<za c+za d) (l:n<3) (ii:Integrable fun x=>out x*(pg n a c x*pg n b d x)) : ∫x,out x*(pg n a c x*pg n b d x)=lx (ra a+ra b) n*qm_overlap (za c) (zo c) 0 (za d) (zo d) 0 := by
  have o:=line_overlap (A:=zo c) (B:=zo d) (i:=0) (j:=0) hz
  --> o : ∫ (x : ℝ), line (za c) (zo c) 0 x * line (za d) (zo d) 0 x = qm_overlap (za c) (zo c) 0 (za d) (zo d) 0
  generalize qm_overlap (za c) (zo c) 0 (za d) (zo d) 0=O at *
  --> O : ℝ;  o : ∫ (x : ℝ), line (za c) (zo c) 0 x * line (za d) (zo d) 0 x = O
  --> ⊢ ∫ (x : Space), out x * (pg n a c x * pg n b d x) = lx (ra a + ra b) n * O
  have z:∀r t,∫z,out (cy r z t)*(pg n a c (cy r z t)*pg n b d (cy r z t))=O*((if 2.18^2< r^2 then 1 else 0)*exp (-(ra a+ra b)*r^2)*((r*cos t)^bl n 0*(r*sin t)^bl n 1)^2):=fun r t=>by
    --> r t : ℝ
    --> ⊢ ∫ (z : ℝ), out (cy r z t) * (pg n a c (cy r z t) * pg n b d (cy r z t)) = O * ((if 2.18 ^ 2 < r ^ 2 then 1 else 0) * rexp (-(ra a + ra b) * r ^ 2) * ((r * cos t) ^ bl n 0 * (r * sin t) ^ bl n 1) ^ 2)
    rw [←o,←integral_mul_const];congr 1;ext z
    --> z : ℝ  ⊢ … = line (za c) (zo c) 0 z * line (za d) (zo d) 0 z * …
    rw [show -(ra a+ra b)*r^2= -ra a*(r*cos t)^2+ -ra a*(r*sin t)^2+ -ra b*(r*cos t)^2+ -ra b*(r*sin t)^2 by linear_combination (ra a+ra b)*r^2*sin_sq_add_cos_sq t]
    --> ⊢ … = … * ((if 2.18 ^ 2 < r ^ 2 then 1 else 0) * rexp (-ra a * (r * cos t) ^ 2 + -ra a * (r * sin t) ^ 2 + -ra b * (r * cos t) ^ 2 + -ra b * (r * sin t) ^ 2) * …)
    simp only [oute,cys,exp_add,pg,line,cy0,cy1,cy2,sub_zero];ring
  rw [cyl ii]; simp only [z,Jm]
  --> ⊢ ∫ (r : ℝ) in Set.Ioi 0, r * (O * ((if 2.18 ^ 2 < r ^ 2 then 1 else 0) * rexp (-(ra a + ra b) * r ^ 2) * J (-π) π fun x => ((r * cos x) ^ bl n 0 * (r * sin x) ^ bl n 1) ^ 2)) = lx (ra a + ra b) n * O
  trans ∫r in Set.Ioi (0:ℝ),(Set.Ioi 2.18).indicator (fun r=>r*((if n=0 then 2*π*O else 0)+(if n=0 then 0 else π*O)*r^2)*exp (-(ra a+ra b)*r^2)) r
  --> ⊢ … = ∫ (r : ℝ) in Set.Ioi 0, (Set.Ioi 2.18).indicator (fun r => r * ((if n = 0 then 2 * π * O else 0) + (if n = 0 then 0 else π * O) * r ^ 2) * rexp (-(ra a + ra b) * r ^ 2)) r
  · refine setIntegral_congr_fun measurableSet_Ioi fun r (hr:0< r)=>?_
    --> r : ℝ;  hr : 0 < r
    --> ⊢ r * (O * ((if 2.18 ^ 2 < r ^ 2 then 1 else 0) * rexp (-(ra a + ra b) * r ^ 2) * J (-π) π fun x => ((r * cos x) ^ bl n 0 * (r * sin x) ^ bl n 1) ^ 2)) = (Set.Ioi 2.18).indicator (fun r => r * ((if n = 0 then 2 * π * O else 0) + (if n = 0 then 0 else π * O) * r ^ 2) * rexp (-(ra a + ra b) * r ^ 2)) r
    simp only [Set.indicator,Set.mem_Ioi,sq_lt_sq₀ (show (0:ℝ)≤2.18 by norm_num) hr.le]
    --> ⊢ r * (O * ((if 2.18 < r then 1 else 0) * rexp (-(ra a + ra b) * r ^ 2) * …)) = if 2.18 < r then … else 0
    by_cases k:2.18< r
    --> k : 2.18 < r
    · simp only [if_pos k,bl]; clear z ii;/-> ⊢ r * (O * (1 * rexp (-(ra a + ra b) * r ^ 2) * J (-π) π fun x => (((r * cos x) ^ if n = 0 + 1 then 1 else 0) * (r * sin x) ^ if n = 1 + 1 then 1 else 0) ^ 2)) = … -/ interval_cases n <;> simp [J,mul_pow] <;> ring
    --> k : ¬2.18 < r
    · simp [k]
  --> ⊢ ∫ (r : ℝ) in Set.Ioi 0, (Set.Ioi 2.18).indicator (fun r => r * ((if n = 0 then 2 * π * O else 0) + (if n = 0 then 0 else π * O) * r ^ 2) * rexp (-(ra a + ra b) * r ^ 2)) r = lx (ra a + ra b) n * O
  rw [setIntegral_indicator measurableSet_Ioi,Set.Ioi_inter_Ioi,max_eq_right (by norm_num),tail h]
  --> ⊢ ((if n = 0 then 2 * π * O else 0) / (2 * (ra a + ra b)) + (if n = 0 then 0 else π * O) / (2 * (ra a + ra b) ^ 2) + (if n = 0 then 0 else π * O) / (2 * (ra a + ra b)) * 2.18 ^ 2) * rexp (-(ra a + ra b) * 2.18 ^ 2) = lx (ra a + ra b) n * O
  simp only [lx];/-> ⊢ … = (π * rexp (-(ra a + ra b) * 2.18 ^ 2) * if n = 0 then 1 / (ra a + ra b) else ((ra a + ra b) * 2.18 ^ 2 + 1) / (2 * (ra a + ra b) ^ 2)) * O -/ split_ifs <;> field_simp <;> ring

lemma i3 (f g h:ℝ→ℝ) {F:Space→ℝ} (e:∀x,F x=f (x 0)*g (x 1)*h (x 2)) : ∫x,F x=(∫x,f x)*(∫x,g x)*∫x,h x := by
  simpa [e,Fin.prod_univ_three] using integral_prod_coord ![f,g,h]
def gk (t:ℝ) (x y:Space) := exp (-t*‖x-y‖^2)
lemma gke (t x y) : gk t x y=line t (y 0) 0 (x 0)*line t (y 1) 0 (x 1)*line t (y 2) 0 (x 2) := by
  simp [gk,line,EuclideanSpace.real_norm_sq_eq,Fin.sum_univ_three,mul_add,exp_add]
lemma gkc (t x y) : gk t x y=gk t y x := by rw [gk,gk,norm_sub_rev]
lemma gkb {t} (h:0<t) (x y) : |gk t x y|≤1 := by rw [gk,abs_exp,exp_le_one_iff];/-> ⊢ -t * ‖x - y‖ ^ 2 ≤ 0 -/ nlinarith [sq_nonneg ‖x-y‖]
lemma pgt (i) {a b} (h:0< ra a) (k:0<za b) : Trial (pg i a b) := by
  obtain ⟨c,c0,c1⟩:=exists_between (lt_min h k)
  --> c : ℝ;  c0 : 0 < c;  c1 : c < min (ra a) (za b)
  have t:=trial_oscillatorState (ω:=![2*ra a,2*ra a,2*za b]) (by intro j;fin_cases j <;> simpa) !₂[0,0,zo b] 0
  --> t : Trial (oscillatorState ![2 * ra a, 2 * ra a, 2 * za b] !₂[0, 0, zo b] 0)
  have e:pg i a b=fun x=>((√(√(2*ra a/π))*√(√(2*ra a/π))*√(√(2*za b/π)))⁻¹*x 0^bl i 0*x 1^bl i 1)*oscillatorState ![2*ra a,2*ra a,2*za b] !₂[0,0,zo b] 0 x:=by
    ext x;simp [pg,line,oscillatorState,oscillatorMode,Fin.prod_univ_three,-sqrt_div,-sqrt_div',-mul_self_sqrt];field_simp
  rw [e];/-> ⊢ Trial fun x => (√√(2 * ra a / π) * √√(2 * ra a / π) * √√(2 * za b / π))⁻¹ * x.ofLp 0 ^ bl i 0 * x.ofLp 1 ^ bl i 1 * oscillatorState ![2 * ra a, 2 * ra a, 2 * za b] !₂[0, 0, zo b] 0 x -/ exact t.tempered_mul (by fun_prop)
lemma ld (a A i x) : HasDerivAt (line a A i) (line' a A i x) x := ((((hasDerivAt_id' x).sub_const A).fun_pow i).fun_mul ((((hasDerivAt_id' x).sub_const A).fun_pow 2).const_mul (-a)).exp).congr_deriv (by simp [line',line];ring)
@[fun_prop] lemma ldd (a A i) : Differentiable ℝ (line a A i) := fun x=>(ld a A i x).differentiableAt
lemma lpd (a A i) (k l) (x:Space) : pd (unit k) (fun x=>line a A i (x l)) x=line' a A i (x l)*if l=k then 1 else 0 := by rw [pd_comp (f:=fun x:Space=>x l) (ld a A i _) (by fun_prop),pd_coord]
def LL (n:ℕ) (c f:ℕ→ℝ) := ∑a∈range n,c a*f a
lemma L1 (n c f) (k:ℝ) : LL n c (fun a=>k*f a)=k*LL n c f := by simp only [LL,mul_sum,mul_left_comm]
lemma L2 (n c f) (k:ℝ) : LL n c (fun a=>f a*k)=LL n c f*k := by simp only [LL,sum_mul,mul_assoc]
def LP (p) (f:ℕ→ℕ→ℝ) := LL nra (xc p) fun a=>LL nza (zc p) fun b=>f a b
lemma P1 (p f) (k:ℝ) : LP p (fun a b=>k*f a b)=k*LP p f := by simp only [LP,L1]
lemma P2 (p f) (k:ℝ) : LP p (fun a b=>f a b*k)=LP p f*k := by simp only [LP,L2]
def HI {E} [MeasureSpace E] (f:E→ℝ) (v:ℝ) := Integrable f∧∫x,f x=v
lemma LI {E} [MeasureSpace E] (n c) {f:ℕ→E→ℝ} {v:ℕ→ℝ} (h:∀a<n,HI (f a) (v a)) : HI (fun x=>LL n c fun a=>f a x) (LL n c v) := by
  have i:=fun a (k:a∈range n)=>(h a (mem_range.1 k)).1.const_mul (c a)
  --> i : ∀ a ∈ range n, Integrable (fun x => c a * f a x) volume
  exact ⟨integrable_finset_sum _ i,(integral_finsetSum _ i).trans (sum_congr rfl fun a k=>by rw [integral_const_mul,(h a (mem_range.1 k)).2])⟩
lemma PI {E} [MeasureSpace E] (p q) (f:ℕ→ℕ→ℕ→ℕ→E→ℝ) (v:ℕ→ℕ→ℕ→ℕ→ℝ) (h:∀a<nra,∀c<nza,∀b<nra,∀d<nza,HI (f a c b d) (v a c b d)) : HI (fun x=>LP p fun a c=>LP q fun b d=>f a c b d x) (LP p fun a c=>LP q fun b d=>v a c b d) := LI _ _ fun a i=>LI _ _ fun c j=>LI _ _ fun b k=>LI _ _ (h a i c j b k)
lemma sep (p q) (f g:ℕ→ℕ→Space→ℝ) (w:Space→ℝ) (A B:ℕ→ℕ→ℝ) (h:∀a<nra,∀c<nza,∀b<nra,∀d<nza,HI (fun x=>w x*(f a c x*g b d x)) (A a b*B c d)) : ∫x,w x*(LP p (f · · x)*LP q (g · · x))=(∑a∈range nra,xc p a*∑b∈range nra,xc q b*A a b)*∑a∈range nza,zc p a*∑b∈range nza,zc q b*B a b := by
  have:=(PI p q _ _ h).2
  --> this : ∫ (x : Space), (fun x => LP p fun a c => LP q fun b d => w x * (f a c x * g b d x)) x = LP p fun a c => LP q fun b d => A a b * B c d
  simp only [LP,L1,L2] at this;/-> this : ∫ (x : Space), w x * ((LL nra (xc p) fun a => LL nza (zc p) fun a_1 => f a a_1 x) * LL nra (xc q) fun a => LL nza (zc q) fun a_1 => g a a_1 x) = (LL nra (xc p) fun a => LL nra (xc q) (A a)) * LL nza (zc p) fun a => LL nza (zc q) (B a) -/ exact this
def bb (p) (x:Space) := LP p fun a b=>pg (bt p) a b x
lemma lii {a b:ℝ} (h:0<a+b) (m n) : Integrable fun x=>line a 0 m x*line b 0 n x := by
  have:=integrable_rpow_mul_exp_neg_mul_sq h (s:=(m+n:ℕ)) (by linarith [(m+n).cast_nonneg (α:=ℝ)])
  --> this : Integrable (fun x => x ^ ↑(m + n) * rexp (-(a + b) * x ^ 2)) volume
  refine this.congr (.of_forall fun x=>?_);simp only [rpow_natCast,line,sub_zero,neg_add,add_mul,exp_add];/-> x : ℝ  ⊢ x ^ (m + n) * (rexp (-a * x ^ 2) * rexp (-b * x ^ 2)) = x ^ m * rexp (-a * x ^ 2) * (x ^ n * rexp (-b * x ^ 2)) -/ ring
lemma gxe {p q t:ℝ} (hp:0<p) (hq:0<q) (ht:0<t) {m n} (hm:m≤2) (hn:n≤2) : ∫x,line p 0 m x*∫y,line q 0 n y*line t x 0 y=if (m+n)%2=0 then gx t p q m n else 0 := by
  have r:0<p+q*t/(q+t):=by positivity
  split_ifs with o
  --> o : (m + n) % 2 = 0
  --> ⊢ ∫ (x : ℝ), line p 0 m x * ∫ (y : ℝ), line q 0 n y * line t x 0 y = gx t p q m n
  · have e:∀x,line p 0 m x*∫y,line q 0 n y*line t x 0 y=√(π/(q+t))*((t/(q+t))^n*(line p 0 m x*line (q*t/(q+t)) 0 n x)+(if n=2 then 1/(2*(q+t)) else 0)*(line p 0 m x*line (q*t/(q+t)) 0 0 x)):=fun x=>by
      --> x : ℝ
      --> ⊢ … = √(π / (q + t)) * ((t / (q + t)) ^ n * (line p 0 m x * line (q * t / (q + t)) 0 n x) + (if n = 2 then 1 / (2 * (q + t)) else 0) * (line p 0 m x * line (q * t / (q + t)) 0 0 x))
      rw [line_overlap (add_pos hq ht)];/-> ⊢ line p 0 m x * qm_overlap q 0 n t x 0 = … -/ interval_cases n <;> simp [qm_overlap,qm_product,qm_expansion,line] <;> ring
    simp only [e,integral_const_mul];rw [integral_add ((lii r _ _).const_mul _) ((lii r _ _).const_mul _)]
    --> ⊢ √(π / (q + t)) * ((∫ (a : ℝ), (t / (q + t)) ^ n * (line p 0 m a * line (q * t / (q + t)) 0 n a)) + ∫ (a : ℝ), (if n = 2 then 1 / (2 * (q + t)) else 0) * (line p 0 m a * line (q * t / (q + t)) 0 0 a)) = gx t p q m n
    simp only [integral_const_mul,line_overlap r]
    --> ⊢ √(π / (q + t)) * ((t / (q + t)) ^ n * qm_overlap p 0 m (q * t / (q + t)) 0 n + … * qm_overlap p 0 m (q * t / (q + t)) 0 0) = gx t p q m n
    simp only [gx,qm_overlap,qm_product,sub_self,mul_zero,zero_div]
    generalize √(π/(q+t))=A;generalize √(π/(p+q*t/(q+t)))=B;generalize 1/(2*(p+q*t/(q+t)))=H
    --> A B H : ℝ
    --> ⊢ A * ((t / (q + t)) ^ n * (rexp (-(p * (q * t / (q + t)) / (p + q * t / (q + t))) * 0 ^ 2) * qm_expansion m n 0 H 0 0 * B) + … * (rexp (-(p * (q * t / (q + t)) / (p + q * t / (q + t))) * 0 ^ 2) * qm_expansion m 0 0 H 0 0 * B)) = A * B * (((t / (q + t)) ^ n * if m + n = 0 then 1 else if m + n = 2 then H else 3 * H * H) + if n = 2 then 1 / (2 * (q + t)) * if m = 0 then 1 else H else 0)
    interval_cases m <;> interval_cases n <;> first | omega | (simp [qm_expansion,-mul_eq_mul_left_iff,-mul_eq_mul_right_iff] <;> ring)
  --> o : ¬(m + n) % 2 = 0  ⊢ ∫ (x : ℝ), line p 0 m x * ∫ (y : ℝ), line q 0 n y * line t x 0 y = 0
  have v:∀a n x,line a 0 n (-x)=(-1)^n*line a 0 n x:=fun a n x=>by simp only [line,sub_zero];rw [neg_sq,neg_pow x];/-> hn : n✝ ≤ 2;  o : ¬(m + n✝) % 2 = 0;  a x : ℝ  ⊢ (-1) ^ n * x ^ n * rexp (-a * x ^ 2) = (-1) ^ n * (x ^ n * rexp (-a * x ^ 2)) -/ ring
  have e:∀x,line p 0 m (-x)*∫y,line q 0 n y*line t (-x) 0 y=(-1)^(m+n)*(line p 0 m x*∫y,line q 0 n y*line t x 0 y):=fun x=>by
    --> x : ℝ
    --> ⊢ line p 0 m (-x) * ∫ (y : ℝ), line q 0 n y * line t (-x) 0 y = (-1) ^ (m + n) * (line p 0 m x * …)
    rw [←integral_neg_eq_self]
    --> ⊢ line p 0 m (-x) * ∫ (x_1 : ℝ), line q 0 n (-x_1) * line t (-x) 0 (-x_1) = …
    simp only [v,show ∀y,line t (-x) 0 (-y)=line t x 0 y from fun y=>by unfold line;ring_nf,mul_assoc,integral_const_mul];/-> ⊢ (-1) ^ m * (line p 0 m x * ((-1) ^ n * ∫ (a : ℝ), line q 0 n a * line t x 0 a)) = … -/ ring
  have h:=integral_neg_eq_self (fun x=>line p 0 m x*∫y,line q 0 n y*line t x 0 y) volume
  --> h : ∫ (x : ℝ), line p 0 m (-x) * ∫ (y : ℝ), line q 0 n y * line t (-x) 0 y = ∫ (x : ℝ), line p 0 m x * ∫ (y : ℝ), line q 0 n y * line t x 0 y
  simp only [e,(Nat.odd_iff.2 (by omega:(m+n)%2=1)).neg_one_pow,integral_const_mul] at h;/-> h : -1 * ∫ (a : ℝ), line p 0 m a * ∫ (y : ℝ), line q 0 n y * line t a 0 y = ∫ (a : ℝ), line p 0 m a * ∫ (y : ℝ), line q 0 n y * line t a 0 y -/ linarith
lemma gye {a b c d t} (ha:0<za a) (hb:0<za b) (hc:0<za c) (hd:0<za d) (ht:0<t) : ∫x,line (za a) (zo a) 0 x*line (za b) (zo b) 0 x*∫y,line (za c) (zo c) 0 y*line (za d) (zo d) 0 y*line t x 0 y=gy t a b c d := by
  have e:∀{c d},0<za c→0<za d→∀y,line (za c) (zo c) 0 y*line (za d) (zo d) 0 y=zK c d*line (za c+za d) (zP c d) 0 y:=fun _ _ y=>by
    --> x✝¹ : 0 < za c✝;  x✝ : 0 < za d✝;  y : ℝ
    --> ⊢ line (za c✝) (zo c✝) 0 y * line (za d✝) (zo d✝) 0 y = zK c✝ d✝ * line (za c✝ + za d✝) (zP c✝ d✝) 0 y
    simp only [zK,zP,line,pow_zero,one_mul,←exp_add];congr 1;field_simp;/-> ⊢ (-(za c✝ * (y - zo c✝) ^ 2) + -(za d✝ * (y - zo d✝) ^ 2)) * (za c✝ + za d✝) = -(za c✝ * za d✝ * (zo c✝ - zo d✝) ^ 2) + -(y * (za c✝ + za d✝) - (za c✝ * zo c✝ + za d✝ * zo d✝)) ^ 2 -/ ring
  trans zK a b*zK c d*√(π/(za c+za d+t))*qm_overlap (za a+za b) (zP a b) 0 ((za c+za d)*t/(za c+za d+t)) (zP c d) 0;swap
  --> ⊢ zK a b * zK c d * √(π / (za c + za d + t)) * qm_overlap (za a + za b) (zP a b) 0 ((za c + za d) * t / (za c + za d + t)) (zP c d) 0 = gy t a b c d
  · simp [gy,qm_overlap,qm_product,qm_expansion]
  --> ⊢ … = zK a b * zK c d * √(π / (za c + za d + t)) * qm_overlap (za a + za b) (zP a b) 0 ((za c + za d) * t / (za c + za d + t)) (zP c d) 0
  rw [←line_overlap (by positivity),←integral_const_mul];congr 1;ext x
  --> x : ℝ  ⊢ … = … * (line (za a + za b) (zP a b) 0 x * line … (zP c d) 0 x)
  simp only [e ha hb,e hc hd];simp only [mul_assoc,integral_const_mul];rw [line_overlap (by positivity)]
  --> ⊢ zK a b * (line (za a + za b) (zP a b) 0 x * (zK c d * qm_overlap (za c + za d) (zP c d) 0 t x 0)) = zK a b * (zK c d * (√(π / (za c + za d + t)) * …))
  simp [qm_overlap,qm_product,qm_expansion,line,sub_sq_comm _ x];left;/-> ⊢ rexp ((-za b + -za a) * (x - zP a b) ^ 2) * (zK c d * (rexp (-((za c + za d) * t / (za c + za d + t) * (x - zP c d) ^ 2)) * √(π / (za c + za d + t)))) = zK c d * (√(π / (za c + za d + t)) * (rexp ((-za b + -za a) * (x - zP a b) ^ 2) * rexp (-((za c + za d) * t / (za c + za d + t) * (x - zP c d) ^ 2)))) -/ ring
section
variable (X:UN.Facts)
include X
lemma pT (i) {a b} (h:a<nra) (k:b<nza) : Trial (pg i a b) := pgt i (X.1.1 a h) (X.1.2.1 b k)
lemma bbT (p) : Trial (bb p) := by
  have h:∀(a:Fin nra) (b:Fin nza),Trial (pg (bt p) a b):=fun a b=>pT X _ a.2 b.2
  unfold bb LP LL;simp only [sum_range];/-> ⊢ Trial fun x => ∑ i, xc p ↑i * ∑ i_1, zc p ↑i_1 * pg (bt p) (↑i) (↑i_1) x -/ fun_prop
set_option hygiene false in
macro "prep" : tactic => `(tactic|(intro a ha c hc b hb d hd;have t1:=pT X (bt p) ha hc;have t2:=pT X (bt q) hb hd;have r1:=add_pos (X.1.1 a ha) (X.1.1 b hb);have z1:=add_pos (X.1.2.1 c hc) (X.1.2.1 d hd)))
lemma bSe (p q) : ∫x,bb p x*bb q x=bS p q := by
  refine Eq.trans (by simp only [one_mul];rfl) (sep p q (pg (bt p)) (pg (bt q)) (fun _=>1) _ _ ?_)
  --> ⊢ ∀ a < nra, ∀ c < nza, ∀ b < nra, ∀ d < nza, HI (fun x => 1 * (pg (bt p) a c x * pg (bt q) b d x)) (qm_overlap (ra a) 0 (bl (bt p) 0) (ra b) 0 (bl (bt q) 0) * qm_overlap (ra a) 0 (bl (bt p) 1) (ra b) 0 (bl (bt q) 1) * qm_overlap (za c) (zo c) 0 (za d) (zo d) 0)
  prep;refine ⟨by fun_prop,?_⟩
  --> a : ℕ;  ha : a < nra;  c : ℕ;  hc : c < nza;  b : ℕ;  hb : b < nra;  d : ℕ;  hd : d < nza
  --> t1 : Trial (pg (bt p) a c);  t2 : Trial (pg (bt q) b d);  r1 : 0 < ra a + ra b;  z1 : 0 < za c + za d
  --> ⊢ ∫ (x : Space), … x = … * …
  simp only [←line_overlap r1,←line_overlap z1];/-> ⊢ ∫ (x : Space), … = ((∫ (x : ℝ), line (ra a) 0 (bl (bt p) 0) x * line (ra b) 0 (bl (bt q) 0) x) * ∫ (x : ℝ), line (ra a) 0 (bl (bt p) 1) x * line (ra b) 0 (bl (bt q) 1) x) * ∫ (x : ℝ), line (za c) (zo c) 0 x * line (za d) (zo d) 0 x -/ exact i3 _ _ _ fun x=>by unfold pg;ring
lemma bTe (p q) : ∑k,∫x,pd (unit k) (bb p) x*pd (unit k) (bb q) x=bT p q := by
  have e:∀p v x,pd v (bb p) x=LP p fun a b=>pd v (pg (bt p) a b) x:=fun p v x=>by
    --> v x : Space  ⊢ pd v (bb p) x = LP p fun a b => pd v (pg (bt p) a b) x
    have:∀i a b,Differentiable ℝ (pg i a b):=by intros;unfold pg;/-> ⊢ Differentiable ℝ fun x => line (ra a✝) 0 (bl i✝ 0) (x.ofLp 0) * line (ra a✝) 0 (bl i✝ 1) (x.ofLp 1) * line (za b✝) (zo b✝) 0 (x.ofLp 2) -/ fun_prop
    unfold bb LP LL;/-> ⊢ pd v (fun x => ∑ a ∈ range nra, xc p a * (fun a => ∑ a_1 ∈ range nza, zc p a_1 * (fun b => (fun a b => pg (bt p) a b x) a b) a_1) a) x = ∑ a ∈ range nra, xc p a * (fun a => ∑ a_1 ∈ range nza, zc p a_1 * (fun b => (fun a b => pd v (pg (bt p) a b) x) a b) a_1) a -/ simp (disch:=fun_prop) only [pd_sum,pd_const_mul]
  have s:=fun k=>sep p q (fun a b=>pd (unit k) (pg (bt p) a b)) (fun a b=>pd (unit k) (pg (bt q) a b)) (fun _=>1)
  simp only [one_mul,←e] at s
  --> s : ∀ (k : Fin 3) (A B : ℕ → ℕ → ℝ), (∀ a < nra, ∀ c < nza, ∀ b < nra, ∀ d < nza, HI (fun x => pd (unit k) (pg (bt p) a c) x * pd (unit k) (pg (bt q) b d) x) (A a b * B c d)) → ∫ (x : Space), pd (unit k) (bb p) x * pd (unit k) (bb q) x = (∑ a ∈ range nra, xc p a * ∑ b ∈ range nra, xc q b * A a b) * ∑ a ∈ range nza, zc p a * ∑ b ∈ range nza, zc q b * B a b
  rw [Fin.sum_univ_three,bT];refine congrArg₂ _ (congrArg₂ _ (s _ _ _ ?_) (s _ _ _ ?_)) (s _ _ _ ?_)
  --> ⊢ ∀ a < nra, ∀ c < nza, ∀ b < nra, ∀ d < nza, HI (fun x => pd (unit 0) (pg (bt p) a c) x * pd (unit 0) (pg (bt q) b d) x) (qm_slopes (ra a) 0 (bl (bt p) 0) (ra b) 0 (bl (bt q) 0) * qm_overlap (ra a) 0 (bl (bt p) 1) (ra b) 0 (bl (bt q) 1) * qm_overlap (za c) (zo c) 0 (za d) (zo d) 0)
  all_goals
    prep;refine ⟨by fun_prop,?_⟩
    simp only [←line_overlap r1,←line_overlap z1,←line_slopes r1,←line_slopes z1];refine i3 _ _ _ fun x=>?_
    unfold pg;simp (disch:=fun_prop) only [pd_mul,lpd,Fin.reduceEq,if_true,if_false];ring
lemma bVe (p q n t) (h:0<lt0 t) : ∫x,gk (lt0 t) x !₂[0,0,nP n]*(bb p x*bb q x)=bV p q n t := by
  have w:Slow fun x=>gk (lt0 t) x !₂[0,0,nP n]:=.of_bounded (by unfold gk;fun_prop) 1 fun _=>gkb h _ _
  refine sep p q (pg (bt p)) (pg (bt q)) _ _ _ ?_
  --> ⊢ ∀ a < nra, ∀ c < nza, ∀ b < nra, ∀ d < nza, HI (fun x => gk (lt0 t) x !₂[0, 0, nP n] * (pg (bt p) a c x * pg (bt q) b d x)) (vx t (bt p) (bt q) a b * vz t n c d)
  prep;refine ⟨by fun_prop,?_⟩
  --> a : ℕ;  ha : a < nra;  c : ℕ;  hc : c < nza;  b : ℕ;  hb : b < nra;  d : ℕ;  hd : d < nza
  --> t1 : Trial (pg (bt p) a c);  t2 : Trial (pg (bt q) b d);  r1 : 0 < ra a + ra b;  z1 : 0 < za c + za d
  --> ⊢ ∫ (x : Space), … x = vx t (bt p) (bt q) a b * vz t n c d
  simp only [vx,vz,←line_triple (add_pos r1 h),←line_triple (add_pos z1 h)];/-> ⊢ ∫ (x : Space), … = ((∫ (x : ℝ), line (lt0 t) 0 0 x * (line (ra a) 0 (bl (bt p) 0) x * line (ra b) 0 (bl (bt q) 0) x)) * ∫ (x : ℝ), line (lt0 t) 0 0 x * (line (ra a) 0 (bl (bt p) 1) x * line (ra b) 0 (bl (bt q) 1) x)) * ∫ (x : ℝ), line (lt0 t) (nP n) 0 x * (line (za c) (zo c) 0 x * line (za d) (zo d) 0 x) -/ exact i3 _ _ _ fun x=>by simp [pg,gke];ring
lemma bGe (p q r s) {t} (h:0<t) : ∫x,∫y,(bb p*bb q) x*(bb r*bb s) y*gk t x y=
  let N:=cnt (bt p) (bt q) (bt r) (bt s)
  let g:=fun k a b c d=>if (bl (bt p) k+bl (bt q) k+(bl (bt r) k+bl (bt s) k))%2=0 then gx t (ra a+ra b) (ra c+ra d) (bl (bt p) k+bl (bt q) k) (bl (bt r) k+bl (bt s) k) else 0
  (LL N (xc p) fun a=>LL N (xc q) fun b=>LL N (xc r) fun c=>LL N (xc s) fun d=>g 0 a b c d*g 1 a b c d)*LL nza (zc p) fun a=>LL nza (zc q) fun b=>LL nza (zc r) fun c=>LL nza (zc s) fun d=>gy t a b c d := by
  extract_lets N g
  --> N : ℕ;  g : ℕ → ℕ → ℕ → ℕ → ℕ → ℝ
  --> ⊢ ∫ (x : Space) (y : Space), (bb p * bb q) x * (bb r * bb s) y * gk t x y = (LL N (xc p) fun a => LL N (xc q) fun b => LL N (xc r) fun c => LL N (xc s) fun d => g 0 a b c d * g 1 a b c d) * LL nza (zc p) fun a => LL nza (zc q) fun b => LL nza (zc r) fun c => LL nza (zc s) fun d => gy t a b c d
  have ii:∀{f g u v:Space→ℝ},Trial f→Trial g→Trial u→Trial v→Integrable fun x:Space×Space=>f x.1*g x.1*(u x.2*v x.2)*gk t x.1 x.2:=fun {f g u v} _ _ _ _=>(Integrable.mul_prod (f:=fun x=>f x*g x) (g:=fun x=>u x*v x) (by fun_prop) (by fun_prop)).mul_bdd (Continuous.aestronglyMeasurable (by unfold gk;fun_prop)) (.of_forall fun x=>gkb h _ _)
  have H:=(PI p q _ _ fun a ha c hc b hb d hd=>PI r s (fun e i f j (x:Space×Space)=>pg (bt p) a c x.1*pg (bt q) b d x.1*(pg (bt r) e i x.2*pg (bt s) f j x.2)*gk t x.1 x.2) (fun e i f j=>g 0 a b e f*g 1 a b e f*gy t c d i j) fun e he i hi f hf j hj=>by
    --> a : ℕ;  ha : a < nra;  c : ℕ;  hc : c < nza;  b : ℕ;  hb : b < nra;  d : ℕ;  hd : d < nza;  e : ℕ
    --> he : e < nra;  i : ℕ;  hi : i < nza;  f : ℕ;  hf : f < nra;  j : ℕ;  hj : j < nza
    --> ⊢ HI (fun x => pg (bt p) a c x.1 * pg (bt q) b d x.1 * (pg (bt r) e i x.2 * pg (bt s) f j x.2) * gk t x.1 x.2) (g 0 a b e f * g 1 a b e f * gy t c d i j)
    have k:=ii (pT X (bt p) ha hc) (pT X (bt q) hb hd) (pT X (bt r) he hi) (pT X (bt s) hf hj)
    --> k : Integrable (fun x => pg (bt p) a c x.1 * pg (bt q) b d x.1 * (pg (bt r) e i x.2 * pg (bt s) f j x.2) * gk t x.1 x.2) volume
    refine ⟨k,(integral_prod _ k).trans ?_⟩
    --> ⊢ ∫ (x : Space) (y : Space), pg (bt p) a c (x, y).1 * pg (bt q) b d (x, y).1 * (pg (bt r) e i (x, y).2 * pg (bt s) f j (x, y).2) * gk t (x, y).1 (x, y).2 = g 0 a b e f * g 1 a b e f * gy t c d i j
    have l:∀k,bl (bt r) k+bl (bt s) k≤2:=fun k=>by unfold bl;/-> k : ℕ  ⊢ ((if bt r = k + 1 then 1 else 0) + if bt s = k + 1 then 1 else 0) ≤ 2 -/ split_ifs <;> omega
    have l2:∀k,bl (bt p) k+bl (bt q) k≤2:=fun k=>by unfold bl;/-> k : ℕ  ⊢ ((if bt p = k + 1 then 1 else 0) + if bt q = k + 1 then 1 else 0) ≤ 2 -/ split_ifs <;> omega
    have R:=X.1.1;have Z:=X.1.2.1
    --> R : ∀ a < nra, 0 < ra a;  Z : ∀ a < nza, 0 < za a
    simp only [g];rw [←gxe (add_pos (R a ha) (R b hb)) (add_pos (R e he) (R f hf)) h (l2 0) (l 0),←gxe (add_pos (R a ha) (R b hb)) (add_pos (R e he) (R f hf)) h (l2 1) (l 1),←gye (Z c hc) (Z d hd) (Z i hi) (Z j hj) h]
    refine i3 _ _ _ fun x=>?_
    --> x : Space  ⊢ (long)
    rw [←integral_const_mul (line _ _ _ (x 0)),←integral_const_mul (line _ _ _ (x 1)),←integral_const_mul (line _ _ _ (x 2)*_)]
    refine i3 _ _ _ fun y=>?_
    --> y : Space  ⊢ (long)
    have m:∀a b i j x,line (a+b) 0 (i+j) x=line a 0 i x*line b 0 j x:=by intros;simp only [line,neg_add,add_mul,exp_add];/-> ⊢ (x✝ - 0) ^ (i✝ + j✝) * (rexp (-a✝ * (x✝ - 0) ^ 2) * rexp (-b✝ * (x✝ - 0) ^ 2)) = (x✝ - 0) ^ i✝ * rexp (-a✝ * (x✝ - 0) ^ 2) * ((x✝ - 0) ^ j✝ * rexp (-b✝ * (x✝ - 0) ^ 2)) -/ ring
    rw [gkc];simp only [m,pg,gke];ring).2
  --> H : ∫ (x : Space × Space), (fun x => LP p fun a c => LP q fun b d => LP r fun a_1 c_1 => LP s fun b_1 d_1 => pg (bt p) a c x.1 * pg (bt q) b d x.1 * (pg (bt r) a_1 c_1 x.2 * pg (bt s) b_1 d_1 x.2) * gk t x.1 x.2) x = LP p fun a c => LP q fun b d => LP r fun a_1 c_1 => LP s fun b_1 d_1 => g 0 a b a_1 b_1 * g 1 a b a_1 b_1 * gy t c d c_1 d_1
  simp only [P1,P2] at H
  --> H : ∫ (x : Space × Space), ((LP p fun a b => pg (bt p) a b x.1) * LP q fun a b => pg (bt q) a b x.1) * ((LP r fun a b => pg (bt r) a b x.2) * LP s fun a b => pg (bt s) a b x.2) * gk t x.1 x.2 = …
  refine ((integral_prod _ (ii (bbT X p) (bbT X q) (bbT X r) (bbT X s))).symm.trans H).trans ?_
  --> ⊢ (LP p fun a c => LP q fun b d => LP r fun a_1 c_1 => LP s fun b_1 d_1 => g 0 a b a_1 b_1 * g 1 a b a_1 b_1 * gy t c d c_1 d_1) = …
  simp only [LP,L1,L2];congr 1
  --> ⊢ (LL nra (xc p) fun a => LL nra (xc q) fun a_1 => LL nra (xc r) fun a_2 => LL nra (xc s) fun a_3 => g 0 a a_1 a_2 a_3 * g 1 a a_1 a_2 a_3) = LL N (xc p) …
  simp only [N,cnt];split_ifs with k
  --> k : (bl (bt p) 0 + bl (bt q) 0 + (bl (bt r) 0 + bl (bt s) 0)) % 2 = 0 ∧ (bl (bt p) 1 + bl (bt q) 1 + (bl (bt r) 1 + bl (bt s) 1)) % 2 = 0
  --> ⊢ … = LL nra (xc p) fun a => LL nra (xc q) fun a_1 => LL nra (xc r) fun a_2 => LL nra (xc s) fun a_3 => g 0 a a_1 a_2 a_3 * g 1 a a_1 a_2 a_3
  · rfl
  --> k : ¬((bl (bt p) 0 + bl (bt q) 0 + (bl (bt r) 0 + bl (bt s) 0)) % 2 = 0 ∧ (bl (bt p) 1 + bl (bt q) 1 + (bl (bt r) 1 + bl (bt s) 1)) % 2 = 0)
  --> ⊢ … = LL 0 (xc p) fun a => LL 0 (xc q) fun b => LL 0 (xc r) fun c => LL 0 (xc s) fun d => g 0 a b c d * g 1 a b c d
  rcases not_and_or.1 k with k|k <;> simp only [g,if_neg k,LL,zero_mul,mul_zero,sum_const_zero]
set_option maxHeartbeats 2000000 in
lemma hfock : ∃f:Config 18→ℝ,Trial f∧Pauli 9 f∧∫x,f x^2=1∧SS.energy f≤ehf∧∫x,(∑i,out (x i))*f x^2=leak := by
  have T:∀p<nb,Trial (bb p):=fun p _=>bbT X p
  have O:Orbitals 9 (combine nb bb bU):=orbitals_of_gramSchmidt T bS bc bW (fun p _ q _=>bSe X p q) (fun j _ i _=>by rw [bW]) (fun i p=>by rw [bU]) X.2.1
  obtain ⟨t,pa,no⟩:=occupy_spec (N:=18) O O rfl
  --> t : Trial (occupy 18 9 (combine nb bb bU) (combine nb bb bU))
  --> pa : Pauli 9 (occupy 18 9 (combine nb bb bU) (combine nb bb bU))
  --> no : ∫ (x : Config 18), occupy 18 9 (combine nb bb bU) (combine nb bb bU) x ^ 2 = 1
  have D:=fun {B c h g} (e:Elements (N:=18) B c h g)=>e.density (P:=bP) (Q:=bP) T O O rfl (fun _ _=>rfl) (fun _ _=>rfl)
  generalize occupy 18 9 (combine nb bb bU) (combine nb bb bU)=f at *
  --> f : Config 18 → ℝ;  t : Trial f;  pa : Pauli 9 f;  no : ∫ (x : Config 18), f x ^ 2 = 1
  --> D : ∀ {B : (Config 18 → ℝ) → (Config 18 → ℝ) → ℝ} {c : ℝ} {h g : Orbital → Orbital → ℝ}, Elements B c h g → B f f = c + ∑ p ∈ range nb, ∑ q ∈ range nb, (bP p q + bP p q) * h (bb p) (bb q) + (∑ p ∈ range nb, ∑ q ∈ range nb, ∑ r ∈ range nb, ∑ s ∈ range nb, ((bP p q + bP p q) * (bP r s + bP r s) - bP p s * bP q r - bP p s * bP q r) * g (bb p * bb q) (bb r * bb s)) / 2
  have D1:=fun v (h:Weight v)=>D (elements_mean (V:=fun x=>∑i,v (x i)) (c:=0) (v:=v) (w:=fun _ _=>0) ⟨by simp,by simp,h,by intros;/-> v : Space → ℝ;  h : Weight v;  n✝ : ℕ;  i✝ j✝ : Fin n✝  ⊢ Weight fun x => 0 -/ fun_prop⟩)
  --> D1 : ∀ (v : Space → ℝ), Weight v → ∫ (x : Config 18), (∑ i, v (x i)) * (f x * f x) = (0 + ∑ p ∈ range nb, ∑ q ∈ range nb, (bP p q + bP p q) * ∫ (y : Space), v y * (bb p y * bb q y)) + (∑ p ∈ range nb, ∑ q ∈ range nb, ∑ r ∈ range nb, ∑ s ∈ range nb, ((bP p q + bP p q) * (bP r s + bP r s) - bP p s * bP q r - bP p s * bP q r) * ∫ (y : Space) (z : Space), (bb p * bb q) y * (bb r * bb s) z * 0) / 2
  simp only [mul_zero,integral_zero,sum_const_zero,zero_div,add_zero,zero_add,←sq] at D1
  --> D1 : ∀ (v : Space → ℝ), Weight v → ∫ (x : Config 18), (∑ i, v (x i)) * f x ^ 2 = …
  refine ⟨f,t,pa,no,?_,?_⟩;swap
  --> ⊢ ∫ (x : Config 18), (∑ i, out (x i)) * f x ^ 2 = leak
  · rw [D1 out (by fun_prop)];refine sum_congr rfl fun p hp=>sum_congr rfl fun q hq=>?_
    --> p : ℕ;  hp : p ∈ range nb;  q : ℕ;  hq : q ∈ range nb
    --> ⊢ (bP p q + bP p q) * ∫ (y : Space), out y * (bb p y * bb q y) = (bP p q + bP p q) * bL p q
    rw [mem_range] at hp hq
    --> hp : p < nb;  hq : q < nb
    rcases X.2.2.1 p hp q hq with h|h
    --> h : bt p = bt q
    · congr 1;refine sep p q (pg (bt p)) (pg (bt q)) _ _ _ ?_
      --> ⊢ ∀ a < nra, ∀ c < nza, ∀ b < nra, ∀ d < nza, HI (fun x => out x * (pg (bt p) a c x * pg (bt q) b d x)) (lx (ra a + ra b) (bt q) * qm_overlap (za c) (zo c) 0 (za d) (zo d) 0)
      prep;rw [h] at t1 ⊢;/-> a : ℕ;  ha : a < nra;  c : ℕ;  hc : c < nza;  b : ℕ;  hb : b < nra;  d : ℕ;  hd : d < nza;  t1 : Trial (pg (bt q) a c);  t2 : Trial (pg (bt q) b d);  r1 : 0 < ra a + ra b;  z1 : 0 < za c + za d  ⊢ HI (fun x => out x * (pg (bt q) a c x * pg (bt q) b d x)) … -/ exact ⟨by fun_prop,bLe r1 z1 (X.1.2.2 q hq) (by fun_prop)⟩
    --> h : bP p q = 0
    · simp [h]
  --> ⊢ SS.energy f ≤ ehf
  obtain ⟨u,l,m0,m1⟩:=X.2.2.2.1
  --> u : ∀ j < 20, 0 < ut j;  l : ∀ j < 48, 0 < lt0 j;  m0 : mesh 0 = 0;  m1 : mesh 12001 = 0
  let M:=fun (V:Config 18→ℝ) v=>HI (fun x=>V x*f x^2) v
  have iw:∀{V:Config 18→ℝ},Weight V→Integrable fun x=>V x*f x^2:=by intros;fun_prop
  have Ma:∀{V W v w},M V v→M W w→M (fun x=>V x+W x) (v+w):=fun a b=>by simp only [M,add_mul];/-> v✝ w✝ : ℝ;  a : M V✝ v✝;  b : M W✝ w✝  ⊢ HI (fun x => V✝ x * f x ^ 2 + W✝ x * f x ^ 2) (v✝ + w✝) -/ exact ⟨a.1.add b.1,by rw [integral_add a.1 b.1,a.2,b.2]⟩
  have Mm:∀{V v} (c:ℝ),M V v→M (fun x=>c*V x) (c*v):=fun c a=>by simp only [M,mul_assoc];/-> v✝ c : ℝ;  a : M V✝ v✝  ⊢ HI (fun x => c * (V✝ x * f x ^ 2)) (c * v✝) -/ exact ⟨a.1.const_mul _,by rw [integral_const_mul,a.2]⟩
  have Ms:∀n c {V:ℕ→ Config 18→ℝ} {v:ℕ→ℝ},(∀a<n,M (V a) (v a))→M (fun x=>LL n c (V · x)) (LL n c v):=fun n c _ _ h=>by simpa only [L2] using LI n c h
  have A:∀n,∀j<48,M (fun x=>∑i,gk (lt0 j) (x i) !₂[0,0,nP n]) (eat n j):=fun n j h=>by
    --> n j : ℕ;  h : j < 48  ⊢ M (fun x => ∑ i, gk (lt0 j) (x i) !₂[0, 0, nP n]) (eat n j)
    constructor
    --> ⊢ Integrable (fun x => (fun x => ∑ i, gk (lt0 j) (x i) !₂[0, 0, nP n]) x * f x ^ 2) volume
    · simp only [sum_mul];/-> ⊢ Integrable (fun x => ∑ i, gk (lt0 j) (x i) !₂[0, 0, nP n] * f x ^ 2) volume -/ exact integrable_finset_sum _ fun i _=>iw (Slow.of_bounded (by unfold gk;fun_prop) 1 fun _=>gkb (l j h) _ _).weight
    --> ⊢ ∫ (x : Config 18), (fun x => (fun x => ∑ i, gk (lt0 j) (x i) !₂[0, 0, nP n]) x * f x ^ 2) x = eat n j
    rw [D1 (fun x=>gk (lt0 j) x !₂[0,0,nP n]) (Slow.of_bounded (by unfold gk;fun_prop) 1 fun _=>gkb (l j h) _ _).weight];/-> ⊢ ∑ p ∈ range nb, ∑ q ∈ range nb, (bP p q + bP p q) * ∫ (y : Space), gk (lt0 j) y !₂[0, 0, nP n] * (bb p y * bb q y) = eat n j -/ simp only [bVe X _ _ _ _ (l j h),eat]
  have B:∀j<20,M (fun x=>∑i,∑k∈Iio i,gk (ut j) (x i) (x k)) (erep (ut j)):=fun j h=>by
    --> j : ℕ;  h : j < 20  ⊢ M (fun x => ∑ i, ∑ k < i, gk (ut j) (x i) (x k)) (erep (ut j))
    have w:∀n (i k:Fin n),Weight fun x:Config n=>gk (ut j) (x i) (x k):=fun n i k=>(Slow.of_bounded (by unfold gk;fun_prop) 1 fun _=>gkb (u j h) _ _).weight
    constructor
    --> ⊢ Integrable (fun x => (fun x => ∑ i, ∑ k < i, gk (ut j) (x i) (x k)) x * f x ^ 2) volume
    · simp only [sum_mul];/-> ⊢ Integrable (fun x => ∑ x_1, ∑ i < x_1, gk (ut j) (x x_1) (x i) * f x ^ 2) volume -/ exact integrable_finset_sum _ fun i _=>integrable_finset_sum _ fun k _=>iw (w _ i k)
    --> ⊢ ∫ (x : Config 18), (fun x => (fun x => ∑ i, ∑ k < i, gk (ut j) (x i) (x k)) x * f x ^ 2) x = erep (ut j)
    have e:=D (elements_mean (V:=fun x=>∑i,∑k∈Iio i,gk (ut j) (x i) (x k)) (c:=0) (v:=fun _=>0) ⟨by simp,gkc (ut j),by fun_prop,w⟩)
    --> e : ∫ (x : Config 18), (∑ i, ∑ k < i, gk (ut j) (x i) (x k)) * (f x * f x) = (0 + ∑ p ∈ range nb, ∑ q ∈ range nb, (bP p q + bP p q) * ∫ (y : Space), 0 * (bb p y * bb q y)) + (∑ p ∈ range nb, ∑ q ∈ range nb, ∑ r ∈ range nb, ∑ s ∈ range nb, ((bP p q + bP p q) * (bP r s + bP r s) - bP p s * bP q r - bP p s * bP q r) * ∫ (y : Space) (z : Space), (bb p * bb q) y * (bb r * bb s) z * gk (ut j) y z) / 2
    simp only [zero_mul,mul_zero,integral_zero,sum_const_zero,zero_add,←sq,bGe X _ _ _ _ (u j h)] at e
    exact e
  have K:(∑i,∫x,gradSqOf i f x)/2=ekin:=by
    have e:=D (elements_form (S:=⟨fun _=>1,fun _=>0,fun _=>True⟩) (c:=0) (v:=fun _=>0) (w:=fun _ _=>0) (fun _=>rfl) ⟨by simp,by simp,by fun_prop,by intros;/-> n✝ : ℕ;  i✝ j✝ : Fin n✝  ⊢ Weight fun x => 0 -/ fun_prop⟩)
    --> e : form { mass := fun x => 1, potential := fun x => 0, Allowed := fun x => True } f f = 0 + ∑ p ∈ range nb, ∑ q ∈ range nb, (bP p q + bP p q) * form₁ (fun x => 0) (bb p) (bb q) + (∑ p ∈ range nb, ∑ q ∈ range nb, ∑ r ∈ range nb, ∑ s ∈ range nb, ((bP p q + bP p q) * (bP r s + bP r s) - bP p s * bP q r - bP p s * bP q r) * ∫ (y : Space) (z : Space), (bb p * bb q) y * (bb r * bb s) z * 0) / 2
    rw [form_self,energy_eq (by dsimp only;fun_prop) t] at e
    --> e : ∑ i, (∫ (x : Config 18), gradSqOf i f x) / (2 * ….mass i) + ∫ (x : Fin 18 → Space), { mass := fun x => 1, potential := fun x => 0, Allowed := fun x => True }.potential x * f x ^ 2 = …
    simpa only [form₁_eq (V:=fun _=>0) (by fun_prop) (bbT X _) (bbT X _),zero_mul,mul_zero,integral_zero,sum_const_zero,zero_div,add_zero,zero_add,mul_one,←sum_div,bTe X,ekin] using e
  have H:∫x,(∑i,∑j∈Iio i,1/‖x i-x j‖^2)*f x^2≤18*∑i,4*∫x,gradSqOf i f x:=by
    simp (disch:=fun_prop) only [sum_mul,integral_finsetSum,mul_sum];refine sum_le_sum fun i _=>?_
    --> i : Fin 18;  x✝ : i ∈ univ
    --> ⊢ ∑ i_1 < i, ∫ (a : Config 18), 1 / ‖a i - a i_1‖ ^ 2 * f a ^ 2 ≤ 18 * (4 * ∫ (x : Config 18), gradSqOf i f x)
    obtain ⟨F,a⟩:=t.exists_approximates
    --> F : ℕ → Config 18 → ℝ;  a : Approximates F f
    trans ∑j∈Iio i,4*∫x,gradSqOf i f x
    --> ⊢ ∑ i_1 < i, ∫ (a : Config 18), 1 / ‖a i - a i_1‖ ^ 2 * f a ^ 2 ≤ ∑ j < i, 4 * ∫ (x : Config 18), gradSqOf i f x
    · exact sum_le_sum fun j h=>le_of_tendsto_of_tendsto' (a.value.sq.integral_mul (by fun_prop)) ((a.gradSqOf i).integral.const_mul 4) fun n=>hardy_pair (a.test n) (mem_Iio.1 h).ne'
    --> ⊢ ∑ j < i, 4 * ∫ (x : Config 18), gradSqOf i f x ≤ 18 * (4 * ∫ (x : Config 18), gradSqOf i f x)
    rw [sum_const,nsmul_eq_mul,Fin.card_Iio];/-> ⊢ ↑↑i * (4 * ∫ (x : Config 18), gradSqOf i f x) ≤ 18 * (4 * ∫ (x : Config 18), gradSqOf i f x) -/ exact mul_le_mul_of_nonneg_right (by exact_mod_cast i.2.le) (by unfold gradSqOf;/-> ⊢ 0 ≤ 4 * ∫ (x : Config 18), ∑ k, pd (unitOf i k) f x ^ 2 -/ positivity)
  rw [←mul_sum] at H
  --> H : … ≤ 18 * (4 * ∑ i, ∫ (x : Config 18), gradSqOf i f x)
  have C:M (fun _=>1) 1:=⟨by fun_prop,by simpa using no⟩
  --> C : M (fun x => 1) 1
  have S:=Ma (Ma (Ma (Mm (enn+153*u0+0.000324) C) (Mm (-1) (Ms 5 nZ fun n _=>Ms 48 lc (A n)))) (Ms 20 uc B)) (Mm 0.000001 (V:=fun x=>∑i,∑j∈Iio i,1/‖x i-x j‖^2) ⟨by fun_prop,rfl⟩)
  have k1:=fun r (h:0< r)=>((minorant_poles 0.000001 (-1) (by norm_num)).add (.sum fun j hj=>minorant_gaussian (uc j) (u j hj).le)).le (g:=mesh) (n:=6) X.2.2.2.2.1 (by omega) m0.ge h (m0.le.trans h.le) (.inl m1)
  --> k1 : ∀ (r : ℝ), 0 < r → -u0 ≤ 1e-6 / r ^ 2 + -1 / r + ∑ j ∈ range 20, uc j * rexp (-ut j * r ^ 2)
  have k2:=fun r (h:0< r)=>((minorant_poles 0 1 (by norm_num)).add (.sum fun j hj=>minorant_gaussian (-lc j) (l j hj).le)).le (g:=mesh) (n:=6) X.2.2.2.2.2.1 (by omega) m0.ge h (m0.le.trans h.le) (.inl m1)
  --> k2 : ∀ (r : ℝ), 0 < r → -1e-6 ≤ 0 / r ^ 2 + 1 / r + ∑ j ∈ range 48, -lc j * rexp (-lt0 j * r ^ 2)
  have w:Weight SS.potential:=Weight.molecule _ _
  have V:=(integral_mono_ae (iw w) S.1 ?_).trans_eq S.2
  --> V : ∫ (x : Config 18), SS.potential x * f x ^ 2 ∂volume ≤ (((enn + 153 * u0 + 324e-6) * 1 + -1 * LL 5 nZ fun n => LL 48 lc (eat n)) + LL 20 uc fun a => erep (ut a)) + 1e-6 * ∫ (x : Config 18), (fun x => (fun x => ∑ i, ∑ j < i, 1 / ‖x i - x j‖ ^ 2) x * f x ^ 2) x
  · rw [energy_eq w t,ehf];simp only [show ∀i,SS.mass i=1 from fun _=>rfl,mul_one,←sum_div];simp only [LL] at V;linarith only [V,H,K]
  --> ⊢ (fun x => SS.potential x * f x ^ 2) ≤ᵐ[volume] fun x => (fun x => (((enn + 153 * u0 + 324e-6) * 1 + -1 * LL 5 nZ fun x_1 => LL 48 lc fun x_2 => ∑ i, gk (lt0 x_2) (x i) !₂[0, 0, nP x_1]) + LL 20 uc fun x_1 => ∑ i, ∑ k < i, gk (ut x_1) (x i) (x k)) + 1e-6 * ∑ i, ∑ j < i, 1 / ‖x i - x j‖ ^ 2) x * f x ^ 2
  filter_upwards [ae_distinct,ae_all_iff.2 fun n=>ae_all_iff.2 (ae_particle (N:=18) (volume.ae_ne (!₂[0,0,nP n]:Space)))] with x h1 h2
  --> x : Config 18;  h1 : ∀ (i j : Fin 18), i ≠ j → x i ≠ x j
  --> h2 : ∀ (i : ℕ) (i_1 : Fin 18), x i_1 ≠ !₂[0, 0, nP i]  ⊢ SS.potential x * f x ^ 2 ≤ (… + …) * f x ^ 2
  refine mul_le_mul_of_nonneg_right ?_ (sq_nonneg _)
  --> ⊢ SS.potential x ≤ … + …
  have sw:∀n c (s:Finset (Fin 18)) (g:ℕ→Fin 18→ℝ),LL n c (fun a=>∑i∈s,g a i)=∑i∈s,LL n c (g · i):=by intros;simp only [LL,mul_sum];/-> n✝ : ℕ;  c✝ : ℕ → ℝ;  s✝ : Finset (Fin 18);  g✝ : ℕ → Fin 18 → ℝ  ⊢ ∑ x ∈ range n✝, ∑ i ∈ s✝, c✝ x * g✝ x i = ∑ i ∈ s✝, ∑ x ∈ range n✝, c✝ x * g✝ x i -/ exact sum_comm
  have a:∑i,∑j∈Iio i,1/‖x i-x j‖≤∑i,∑j∈Iio i,(u0+0.000001*(1/‖x i-x j‖^2)+LL 20 uc fun t=>gk (ut t) (x i) (x j)):=sum_le_sum fun i _=>sum_le_sum fun j h=>by
    --> i : Fin 18;  x✝ : i ∈ univ;  j : Fin 18;  h : j ∈ Iio i
    --> ⊢ 1 / ‖x i - x j‖ ≤ u0 + 1e-6 * (1 / ‖x i - x j‖ ^ 2) + LL 20 uc fun t => gk (ut t) (x i) (x j)
    have:=k1 _ (norm_pos_iff.2 (sub_ne_zero.2 (h1 i j (mem_Iio.1 h).ne')))
    --> this : -u0 ≤ 1e-6 / ‖x i - x j‖ ^ 2 + -1 / ‖x i - x j‖ + ∑ j_1 ∈ range 20, uc j_1 * rexp (-ut j_1 * ‖x i - x j‖ ^ 2)
    simp only [LL,gk,div_eq_mul_inv] at this ⊢;/-> this : -u0 ≤ 1e-6 * (‖x i - x j‖ ^ 2)⁻¹ + -1 * ‖x i - x j‖⁻¹ + …  ⊢ 1 * ‖x i - x j‖⁻¹ ≤ u0 + 1e-6 * (1 * (‖x i - x j‖ ^ 2)⁻¹) + ∑ a ∈ range 20, uc a * rexp (-ut a * ‖x i - x j‖ ^ 2) -/ linarith only [this]
  have b:∀i∈univ,(LL 5 nZ fun n=>LL 48 lc fun t=>gk (lt0 t) (x i) !₂[0,0,nP n])≤vn (x i)+18*0.000001:=fun i _=>by
    --> i : Fin 18;  x✝ : i ∈ univ
    --> ⊢ (LL 5 nZ fun n => LL 48 lc fun t => gk (lt0 t) (x i) !₂[0, 0, nP n]) ≤ vn (x i) + 18 * 1e-6
    rw [←nZs,sum_mul,vn,←sum_add_distrib];refine sum_le_sum fun n _=>?_
    --> n : ℕ;  x✝ : n ∈ range 5
    --> ⊢ nZ n * (fun n => …) n ≤ nZ n * (1 / ‖x i - !₂[nX n 0, nX n 1, nX n 2]‖) + nZ n * 1e-6
    rw [←mul_add];refine mul_le_mul_of_nonneg_left ?_ (nZq n)
    --> ⊢ (fun n => LL 48 lc fun t => gk (lt0 t) (x i) !₂[0, 0, nP n]) n ≤ 1 / ‖x i - !₂[nX n 0, nX n 1, nX n 2]‖ + 1e-6
    have:=k2 _ (norm_pos_iff.2 (sub_ne_zero.2 (h2 n i)))
    --> this : -1e-6 ≤ 0 / ‖x i - !₂[0, 0, nP n]‖ ^ 2 + 1 / ‖x i - !₂[0, 0, nP n]‖ + ∑ j ∈ range 48, -lc j * rexp (-lt0 j * ‖x i - !₂[0, 0, nP n]‖ ^ 2)
    simp [LL,gk,nX] at this ⊢;/-> this : ∑ x_1 ∈ range 48, lc x_1 * rexp (-(lt0 x_1 * ‖x i - !₂[0, 0, nP n]‖ ^ 2)) ≤ 1e-6 + ‖x i - !₂[0, 0, nP n]‖⁻¹  ⊢ ∑ x_1 ∈ range 48, lc x_1 * rexp (-(lt0 x_1 * ‖x i - !₂[0, 0, nP n]‖ ^ 2)) ≤ ‖x i - !₂[0, 0, nP n]‖⁻¹ + 1e-6 -/ linarith only [this]
  have b:=sum_le_sum b
  --> b : (∑ i, LL 5 nZ fun n => LL 48 lc fun t => gk (lt0 t) (x i) !₂[0, 0, nP n]) ≤ ∑ i, (vn (x i) + 18 * 1e-6)
  have c:∑i:Fin 18,∑j∈Iio i,u0=153*u0:=by simp only [sum_const,Fin.card_Iio,←sum_smul,show ∑i:Fin 18,i.val=153 by decide];/-> ⊢ 153 • u0 = 153 * u0 -/ simp
  simp only [sum_add_distrib,c,←mul_sum] at a
  --> a : ∑ i, ∑ j < i, 1 / ‖x i - x j‖ ≤ 153 * u0 + 1e-6 * ∑ i, ∑ i_1 < i, 1 / ‖x i - x i_1‖ ^ 2 + ∑ x_1, ∑ x_2 < x_1, LL 20 uc fun t => gk (ut t) (x x_1) (x x_2)
  simp only [sum_add_distrib,sum_const,card_univ,Fintype.card_fin,nsmul_eq_mul] at b
  --> b : … ≤ ∑ x_1, vn (x x_1) + ↑18 * (18 * 1e-6)
  push_cast at b;simp only [sw,pote];/-> b : … ≤ ∑ x_1, vn (x x_1) + 18 * (18 * 1e-6)  ⊢ ∑ i, ∑ j < i, 1 / ‖x i - x j‖ - ∑ i, vn (x i) + enn ≤ (((enn + 153 * u0 + 324e-6) * 1 + -1 * ∑ i, LL 5 nZ fun x_1 => LL 48 lc fun x_2 => gk (lt0 x_2) (x i) !₂[0, 0, nP x_1]) + ∑ x_1, ∑ i < x_1, LL 20 uc fun x_2 => gk (ut x_2) (x x_1) (x i)) + … -/ linarith only [a,b]
end
end W
end
end

-- Module D
section
noncomputable section
namespace W
open QM Numerics Finset Real
def cs (i j:ℕ) : Set Space := {x|√(sg x)∈Set.Ioc (gr i) (gr (i+1))∧x 2∈Set.Ioc (gz j) (gz (j+1))}
def ch (i j) := (cs i j).indicator fun _=>(1:ℝ)
lemma nsq (x:Space) : ‖x‖^2=sg x+x 2^2 := by simp [EuclideanSpace.real_norm_sq_eq,Fin.sum_univ_three,sg]
lemma dsq (x:Space) (z:ℝ) : ‖x-!₂[0,0,z]‖^2=sg x+(x 2-z)^2 := by rw [nsq];simp [sg]
@[fun_prop] lemma chr (i j) : Rapid (ch i j) := by
  refine ⟨measurable_const.indicator ((measurableSet_Ioc.preimage sgc.sqrt.measurable).inter (measurableSet_Ioc.preimage (f:=fun x:Space=>x 2) (by fun_prop))),fun n=>⟨(1+√(gr (i+1)^2+gz j^2+gz (j+1)^2))^n,fun x=>?_⟩⟩
  --> n : ℕ;  x : Space
  --> ⊢ (1 + ‖x‖) ^ n * |ch i j x| ≤ (1 + √(gr (i + 1) ^ 2 + gz j ^ 2 + gz (j + 1) ^ 2)) ^ n
  by_cases h:x∈cs i j
  --> h : x ∈ cs i j
  · simp only [ch,Set.indicator_of_mem h,abs_one,mul_one];gcongr;apply le_sqrt_of_sq_le
    --> ⊢ ‖x‖ ^ 2 ≤ gr (i + 1) ^ 2 + gz j ^ 2 + gz (j + 1) ^ 2
    have:=(sqrt_le_iff.1 h.1.2).2
    --> this : sg x ≤ gr (i + 1) ^ 2
    rw [nsq];/-> ⊢ sg x + x.ofLp 2 ^ 2 ≤ gr (i + 1) ^ 2 + gz j ^ 2 + gz (j + 1) ^ 2 -/ rcases le_total 0 (x 2) with k|k <;> nlinarith [h.2.1,h.2.2,sq_nonneg (gz j),sq_nonneg (gz (j+1))]
  --> h : x ∉ cs i j
  · simp [ch,h];/-> ⊢ 0 ≤ (1 + √(gr (i + 1) ^ 2 + gz j ^ 2 + gz (j + 1) ^ 2)) ^ n -/ positivity
def EE (k:Fin 3) (x:Space) : ℝ := if k=0 then 1 else if k=1 then x 0/√(sg x) else x 1/√(sg x)
@[fun_prop] lemma EEs (k) : Slow (EE k) := Slow.of_bounded (by unfold EE sg;split_ifs <;> fun_prop) 1 fun x=>by
  --> ⊢ |EE k x| ≤ 1
  unfold EE;split_ifs;/-> h✝ : k = 0  ⊢ |1| ≤ 1 -/ simp
  --> h✝¹ : ¬k = 0;  h✝ : k = 1  ⊢ |x.ofLp 0 / √(sg x)| ≤ 1
  all_goals rw [abs_div,abs_of_nonneg (sqrt_nonneg _)];exact div_le_one_of_le₀ (abs_le_sqrt (by simp [sg,sq_nonneg])) (sqrt_nonneg _)
lemma EEc (k) {r} (h:0< r) (z t) : EE k (cy r z t)=ee k t := by simp [EE,ee,sqrt_sq h.le,h.ne']
lemma box {f:Space→ℝ} (i:Integrable f) (G:ℝ→ℝ→ℝ→ℝ) (g:C3 G) {a b c d:ℝ} (z:0≤a) (l:a≤b) (o:c≤d) (h:∀r z t,0< r→f (cy r z t)=if r∈Set.Ioc a b∧z∈Set.Ioc c d then G r z t else 0) : ∫x,f x=I a b c d fun r z=>J (-π) π fun t=>G r z t := by
  rw [cyl i]
  --> ⊢ (∫ (r : ℝ) in Set.Ioi 0, r * J (-π) π fun t => ∫ (z : ℝ), f (cy r z t)) = …
  trans ∫r in Set.Ioi 0,(Set.Ioc a b).indicator (fun r=>r*J c d fun z=>J (-π) π fun t=>G r z t) r
  --> ⊢ … = ∫ (r : ℝ) in Set.Ioi 0, (Set.Ioc a b).indicator (fun r => r * J c d fun z => J (-π) π fun t => G r z t) r
  · refine setIntegral_congr_fun measurableSet_Ioi fun r p=>?_
    --> r : ℝ;  p : r ∈ Set.Ioi 0
    --> ⊢ (r * J (-π) π fun t => ∫ (z : ℝ), f (cy r z t)) = (Set.Ioc a b).indicator (fun r => r * J c d fun z => J (-π) π fun t => G r z t) r
    simp only [h r _ _ p];by_cases k:r∈Set.Ioc a b
    --> k : r ∈ Set.Ioc a b
    --> ⊢ (r * J (-π) π fun t => ∫ (z : ℝ), if r ∈ Set.Ioc a b ∧ z ∈ Set.Ioc c d then G r z t else 0) = …
    · rw [Set.indicator_of_mem k,Jw o pil.le _];congr 2;ext t
      --> t : ℝ
      --> ⊢ (∫ (z : ℝ), if r ∈ Set.Ioc a b ∧ z ∈ Set.Ioc c d then G r z t else 0) = J c d fun x => G r x t
      simp only [k,true_and,J,intervalIntegral.integral_of_le o,←integral_indicator measurableSet_Ioc,Set.indicator_apply]
    --> k : r ∉ Set.Ioc a b
    --> ⊢ (r * J (-π) π fun t => ∫ (z : ℝ), if r ∈ Set.Ioc a b ∧ z ∈ Set.Ioc c d then G r z t else 0) = …
    · simp only [k,false_and,if_false,integral_zero,Jk,mul_zero,Set.indicator_of_notMem k]
  --> ⊢ ∫ (r : ℝ) in Set.Ioi 0, (Set.Ioc a b).indicator (fun r => r * J c d fun z => J (-π) π fun t => G r z t) r = …
  rw [setIntegral_indicator measurableSet_Ioc,Set.inter_eq_right.2 (show Set.Ioc a b⊆Set.Ioi 0 from fun r h=>z.trans_lt h.1),←intervalIntegral.integral_of_le l];/-> ⊢ (∫ (x : ℝ) in a..b, x * J c d fun z => J (-π) π fun t => G x z t) = … -/ rfl
lemma uniq {g:ℕ→ℝ} {n i j x} (h:∀i<n,g i<g (i+1)) (hi:i∈range n) (hj:j∈range n) (a:x∈Set.Ioc (g i) (g (i+1))) (b:x∈Set.Ioc (g j) (g (j+1))) : i=j := by
  have M:∀i j,i≤j→j<n→ g i≤g j:=fun i j l=>by
    induction j,l using Nat.le_induction with
    | base => simp
    | succ j _ k => exact fun l=>(k (by omega)).trans (h j (by omega)).le
  rcases lt_trichotomy i j with l|l|l
  · linarith [M (i+1) j l (mem_range.1 hj),a.2,b.1]
  · exact l
  · linarith [M (j+1) i l (mem_range.1 hi),a.1,b.2]
def orb (l k) (x:Space) := ∑j∈range nzz,∑i∈range 64,vv (mm l) k i j*(ch i j x*EE l x)
@[fun_prop] lemma orbr (l k) : Rapid (orb l k) := by unfold orb;/-> ⊢ Rapid fun x => ∑ j ∈ range nzz, ∑ i ∈ range 64, vv (mm l) k i j * (ch i j x * EE l x) -/ fun_prop
def vo (x:Space) := om (sg x) (x 2)
lemma onse (w) (x:Space) : ons w (sg x) (x 2)=∑n∈range nq,cq n*softCoulomb (1/√(w+cv n)) ‖x-!₂[0,0,cz n]‖-1/√(2*π*w) := by simp only [softCoulomb_eq_boys,dsq,ons,sof]
lemma voe (x) : ∃c∈cells,vo x=ons (cw c.1 c.2) (sg x) (x 2) := exists_mem_eq_sup' (insert_nonempty _ _) _
lemma vob : ∃C,∀x,|vo x|≤C := by
  let B:=fun w=>∑n∈range nq,|cq n| *(2*(1/√(w+cv n))/√π)+|1/√(2*π*w)|
  refine ⟨∑c∈cells,B (cw c.1 c.2),fun x=>?_⟩
  --> x : Space  ⊢ |vo x| ≤ ∑ c ∈ cells, B (cw c.1 c.2)
  obtain ⟨c,h,e⟩:=voe x
  --> c : ℕ × ℕ;  h : c ∈ cells;  e : vo x = ons (cw c.1 c.2) (sg x) (x.ofLp 2)
  refine le_trans ?_ (single_le_sum (fun c _=>by unfold B;positivity) h)
  --> ⊢ |vo x| ≤ B (cw c.1 c.2)
  rw [e,onse];refine (abs_sub _ _).trans (add_le_add ((abs_sum_le_sum_abs _ _).trans (sum_le_sum fun n _=>?_)) le_rfl)
  --> n : ℕ;  x✝ : n ∈ range nq
  --> ⊢ |cq n * softCoulomb (1 / √(cw c.1 c.2 + cv n)) ‖x - !₂[0, 0, cz n]‖| ≤ |cq n| * (2 * (1 / √(cw c.1 c.2 + cv n)) / √π)
  rw [abs_mul];gcongr;/-> ⊢ |softCoulomb (1 / √(cw c.1 c.2 + cv n)) ‖x - !₂[0, 0, cz n]‖| ≤ 2 * (1 / √(cw c.1 c.2 + cv n)) / √π -/ exact abs_softCoulomb_le (by positivity) _
lemma voc : Continuous vo := by unfold vo;/-> ⊢ Continuous fun x => om (sg x) (x.ofLp 2) -/ fun_prop
@[fun_prop] lemma vos : Slow vo := vob.elim fun C h=>.of_bounded voc.measurable C h
@[fun_prop] lemma voi (i:Fin 18) : Slow fun x:Config 18=>vo (x i) := vob.elim fun C h=>.of_bounded (voc.measurable.comp (measurable_pi_apply i)) C fun _=>h _
variable (X:LN.Facts)
include X
lemma orbi (l k) {f:Space→ℝ} (hf:Rapid f) (G:ℕ→ℕ→ℝ→ℝ→ℝ→ℝ) (g:∀i j,C3 (G i j)) (h:∀i∈range 64,∀j∈range nzz,∀r z t,0< r→cy r z t∈cs i j→f (cy r z t)=G i j r z t) : ∫x,orb l k x*f x=∑j∈range nzz,∑i∈range 64,vv (mm l) k i j*IC i j fun r z=>J (-π) π fun t=>ee l t*G i j r z t := by
  simp only [orb,sum_mul];rw [integral_finsetSum _ (by intros;fun_prop)];refine sum_congr rfl fun j hj=>?_
  --> j : ℕ;  hj : j ∈ range nzz
  --> ⊢ ∫ (a : Space), ∑ i ∈ range 64, vv (mm l) k i j * (ch i j a * EE l a) * f a = …
  rw [integral_finsetSum _ (by intros;fun_prop)];refine sum_congr rfl fun i hi=>?_
  --> i : ℕ;  hi : i ∈ range 64  ⊢ ∫ (a : Space), … = …
  simp only [mul_assoc,integral_const_mul];congr 1
  --> ⊢ ∫ (a : Space), ch i j a * (EE l a * f a) = IC i j fun r z => J (-π) π fun t => ee l t * G i j r z t
  have R:=X.1.2.2 i (mem_range.1 hi)
  --> R : 0 ≤ gr i ∧ gr i < gr (i + 1) ∧ (i = 0 ∨ 0 < gr i)
  refine box (by fun_prop) (fun r z t=>ee l t*G i j r z t) (Continuous.mul (by fun_prop) (g i j)) R.1 R.2.1.le (X.2.1.2.2.2 j (mem_range.1 hj)).le fun r z t p=>?_
  --> r z t : ℝ;  p : 0 < r
  --> ⊢ ch i j (cy r z t) * (EE l (cy r z t) * f (cy r z t)) = if r ∈ Set.Ioc (gr i) (gr (i + 1)) ∧ z ∈ Set.Ioc (gz j) (gz (j + 1)) then ee l t * G i j r z t else 0
  have e:cy r z t∈cs i j↔r∈Set.Ioc (gr i) (gr (i+1))∧z∈Set.Ioc (gz j) (gz (j+1)):=by simp [cs,sqrt_sq p.le]
  split_ifs with q <;> rw [←e] at q
  --> q : cy r z t ∈ cs i j  ⊢ ch i j (cy r z t) * (EE l (cy r z t) * f (cy r z t)) = ee l t * G i j r z t
  · simp [ch,q,EEc l p,h i hi j hj r z t p q]
  --> q : cy r z t ∉ cs i j  ⊢ ch i j (cy r z t) * (EE l (cy r z t) * f (cy r z t)) = 0
  · simp [ch,q]
lemma orbn (l) : ∑k∈range 8,∫x,orb l k x^2=nn l*trc (mm l) := by
  rw [trc,mul_sum];refine sum_congr rfl fun k _=>?_
  --> k : ℕ;  x✝ : k ∈ range 8
  --> ⊢ ∫ (x : Space), orb l k x ^ 2 = nn l * ∑ i ∈ range 64, ∑ j ∈ range nzz, vv (mm l) k i j ^ 2 * cm i j
  simp only [sq];rw [orbi X l k (orbr l k) (fun i j _ _ t=>vv (mm l) k i j*ee l t) (by intros;fun_prop),sum_comm]
  --> ⊢ (∑ y ∈ range 64, ∑ x ∈ range nzz, vv (mm l) k y x * IC y x fun r z => J (-π) π fun t => ee l t * (vv (mm l) k y x * ee l t)) = nn l * ∑ x ∈ range 64, ∑ x_1 ∈ range nzz, vv (mm l) k x x_1 * vv (mm l) k x x_1 * cm x x_1
  · simp only [mul_sum];refine sum_congr rfl fun i _=>sum_congr rfl fun j _=>?_
    --> i : ℕ;  x✝¹ : i ∈ range 64;  j : ℕ;  x✝ : j ∈ range nzz
    --> ⊢ (vv (mm l) k i j * IC i j fun r z => J (-π) π fun t => ee l t * (vv (mm l) k i j * ee l t)) = nn l * (vv (mm l) k i j * vv (mm l) k i j * cm i j)
    simp only [mul_left_comm (ee l _),Jm,eeo,if_true,IC,Ik,cm];/-> ⊢ vv (mm l) k i j * (mass (gr i) (gr (i + 1)) * (gz (j + 1) - gz j) * (vv (mm l) k i j * nn l)) = nn l * (vv (mm l) k i j * vv (mm l) k i j * (mass (gr i) (gr (i + 1)) * (gz (j + 1) - gz j))) -/ ring
  --> ⊢ ∀ i ∈ range 64, ∀ j ∈ range nzz, ∀ (r z t : ℝ), 0 < r → cy r z t ∈ cs i j → orb l k (cy r z t) = vv (mm l) k i j * ee l t
  intro i hi j hj r z t p q
  --> i : ℕ;  hi : i ∈ range 64;  j : ℕ;  hj : j ∈ range nzz;  r z t : ℝ;  p : 0 < r;  q : cy r z t ∈ cs i j
  rw [orb,sum_eq_single_of_mem j hj,sum_eq_single_of_mem i hi]
  --> ⊢ vv (mm l) k i j * (ch i j (cy r z t) * EE l (cy r z t)) = vv (mm l) k i j * ee l t
  · simp [ch,q,EEc l p]
  --> ⊢ ∀ b ∈ range 64, b ≠ i → vv (mm l) k b j * (ch b j (cy r z t) * EE l (cy r z t)) = 0
  · intro a h n
    --> a : ℕ;  h : a ∈ range 64;  n : a ≠ i  ⊢ vv (mm l) k a j * (ch a j (cy r z t) * EE l (cy r z t)) = 0
    have:cy r z t∉cs a j:=fun w=>n (uniq (fun i h=>(X.1.2.2 i h).2.1) h hi w.1 q.1)
    simp [ch,this]
  --> ⊢ ∀ b ∈ range nzz, b ≠ j → ∑ i ∈ range 64, vv (mm l) k i b * (ch i b (cy r z t) * EE l (cy r z t)) = 0
  · refine fun b h n=>sum_eq_zero fun a _=>?_
    --> b : ℕ;  h : b ∈ range nzz;  n : b ≠ j;  a : ℕ;  x✝ : a ∈ range 64
    --> ⊢ vv (mm l) k a b * (ch a b (cy r z t) * EE l (cy r z t)) = 0
    have:cy r z t∉cs a b:=fun w=>n (uniq X.2.1.2.2.2 h hj w.2 q.2)
    simp [ch,this]
omit X in
lemma sgp (x) : 0≤ sg x := by unfold sg;positivity
lemma one0 {u:Space→ℝ} (T:Test u) (w:∀x,u x≠0→sg x<2.2^2) (i:Integrable fun x=>pot (√(sg x)) (x 2)*u x^2+0.499928*gradSq u x) : 0≤(∫x,pot (√(sg x)) (x 2)*u x^2+0.499928*gradSq u x)+∑l,∑k∈range 8,(nn l)⁻¹*(∫x,orb l k x*u x)^2 := by
  obtain ⟨L,_,hL⟩:∃L:ℝ,0<L∧∀x,L-1≤‖x‖→u x=0:=T.compact.exists_pos_le_norm.elim fun L h=>⟨L+1,by linarith [h.1],by simpa using h.2⟩
  have cu:=T.smooth.continuous
  --> cu : Continuous u
  have cp:∀v,Continuous (pd v u):=fun v=>(T.smooth.continuous_fderiv (by simp)).clm_apply continuous_const
  have D:∀{a b c:ℝ→ℝ} {p q s t},HasDerivAt a p t→HasDerivAt b q t→HasDerivAt c s t→HasDerivAt (fun t=>u (a t • unit 0+b t • unit 1+c t • unit 2)) (let x:=a t • unit 0+b t • unit 1+c t • unit 2;p*pd (unit 0) u x+q*pd (unit 1) u x+s*pd (unit 2) u x) t:=fun a b c=>((T.smooth.differentiable (by simp) _).hasFDerivAt.comp_hasDerivAt _ (((a.smul_const (unit 0)).fun_add (b.smul_const (unit 1))).fun_add (c.smul_const (unit 2)))).congr_deriv (by simp [pd])
  have R:=X.1.2.1
  --> R : 2.2 ≤ gr 64
  have W:∀r z t,gr 64≤ r→u (cy r z t)=0:=fun r z t h=>by by_contra n;have:=w _ n;rw [cys] at this;/-> r z t : ℝ;  h : gr 64 ≤ r;  n : ¬u (cy r z t) = 0;  this : r ^ 2 < 2.2 ^ 2  ⊢ False -/ nlinarith
  have h:=three X (fun r z t=>u (cy r z t)) (fun r z t=>cos t*pd (unit 0) u (cy r z t)+sin t*pd (unit 1) u (cy r z t)) (fun r z t=>pd (unit 2) u (cy r z t)) (fun r z t=>cos t*pd (unit 1) u (cy r z t)-sin t*pd (unit 0) u (cy r z t)) (by unfold cy;fun_prop) (by unfold cy;fun_prop) (by unfold cy;fun_prop) (by unfold cy;/-> ⊢ Continuous fun p => cos p.2.2 * pd (unit 1) u ((p.1 * cos p.2.2) • unit 0 + (p.1 * sin p.2.2) • unit 1 + p.2.1 • unit 2) - sin p.2.2 * pd (unit 0) u ((p.1 * cos p.2.2) • unit 0 + (p.1 * sin p.2.2) • unit 1 + p.2.1 • unit 2) -/ fun_prop)
    (fun z r t=>(D (hasDerivAt_mul_const (cos t)) (hasDerivAt_mul_const (sin t)) (hasDerivAt_const r z)).congr_deriv (by simp [cy]))
    (fun r z t=>(D (hasDerivAt_const z (r*cos t)) (hasDerivAt_const z (r*sin t)) (hasDerivAt_id' z)).congr_deriv (by simp [cy]))
    (fun r z t=>(D ((hasDerivAt_cos t).const_mul r) ((hasDerivAt_sin t).const_mul r) (hasDerivAt_const t z)).congr_deriv (by simp only [cy];ring)) (by simp [cy]) (fun z t=>W _ z t le_rfl) (min_le_left _ (-L)) (le_max_left _ L)
  --> h : 0 ≤ (I 0 (gr 64) (min (gz 0) (-L)) (max (gz nzz) L) fun r z => J (-π) π fun t => pot r z * u (cy r z t) ^ 2 + 0.499928 * ((cos t * pd (unit 0) u (cy r z t) + sin t * pd (unit 1) u (cy r z t)) ^ 2 + pd (unit 2) u (cy r z t) ^ 2 + (cos t * pd (unit 1) u (cy r z t) - sin t * pd (unit 0) u (cy r z t)) ^ 2)) + ∑ l, nn l * ∑ k ∈ range 8, (ov (mm l) k fun r z => Pj l fun t => u (cy r z t)) ^ 2
  refine h.trans_eq (congrArg₂ _ (Eq.symm ?_) (sum_congr rfl fun l _=>?_))
  --> ⊢ ∫ (x : Space), … = I 0 (gr 64) (min (gz 0) (-L)) (max (gz nzz) L) fun r z => J (-π) π fun t => pot r z * u (cy r z t) ^ 2 + 0.499928 * ((cos t * pd (unit 0) u (cy r z t) + sin t * pd (unit 1) u (cy r z t)) ^ 2 + pd (unit 2) u (cy r z t) ^ 2 + (cos t * pd (unit 1) u (cy r z t) - sin t * pd (unit 0) u (cy r z t)) ^ 2)
  · refine box i _ (by unfold cy;fun_prop) le_rfl (by linarith only [R]) ((min_le_right _ _).trans (le_max_of_le_right (by linarith))) fun r z t p=>?_
    --> r z t : ℝ;  p : 0 < r
    --> ⊢ pot (√(sg (cy r z t))) ((cy r z t).ofLp 2) * u (cy r z t) ^ 2 + 0.499928 * gradSq u (cy r z t) = if r ∈ Set.Ioc 0 (gr 64) ∧ z ∈ Set.Ioc (min (gz 0) (-L)) (max (gz nzz) L) then … else 0
    clear h D;split_ifs with q
    --> q : r ∈ Set.Ioc 0 (gr 64) ∧ z ∈ Set.Ioc (min (gz 0) (-L)) (max (gz nzz) L)
    --> ⊢ pot (√(sg (cy r z t))) ((cy r z t).ofLp 2) * u (cy r z t) ^ 2 + 0.499928 * gradSq u (cy r z t) = pot r z * u (cy r z t) ^ 2 + 0.499928 * ((cos t * pd (unit 0) u (cy r z t) + sin t * pd (unit 1) u (cy r z t)) ^ 2 + pd (unit 2) u (cy r z t) ^ 2 + (cos t * pd (unit 1) u (cy r z t) - sin t * pd (unit 0) u (cy r z t)) ^ 2)
    · simp only [cys,cy2,sqrt_sq p.le,gradSq,Fin.sum_univ_three]
      --> ⊢ pot r z * u (cy r z t) ^ 2 + 0.499928 * (pd (unit 0) u (cy r z t) ^ 2 + pd (unit 1) u (cy r z t) ^ 2 + pd (unit 2) u (cy r z t) ^ 2) = …
      linear_combination (-0.499928*(pd (unit 0) u (cy r z t)^2+pd (unit 1) u (cy r z t)^2))*sin_sq_add_cos_sq t
    --> q : ¬(r ∈ Set.Ioc 0 (gr 64) ∧ z ∈ Set.Ioc (min (gz 0) (-L)) (max (gz nzz) L))
    --> ⊢ pot (√(sg (cy r z t))) ((cy r z t).ofLp 2) * u (cy r z t) ^ 2 + 0.499928 * gradSq u (cy r z t) = 0
    have o:IsOpen {x:Space|2.2^2< sg x∨L-1<‖x‖}:=(isOpen_lt continuous_const sgc).union (isOpen_lt continuous_const continuous_norm)
    have e:u=ᶠ[nhds (cy r z t)] fun _=>0:=Filter.eventually_of_mem (o.mem_nhds (by
      --> ⊢ cy r z t ∈ {x | 2.2 ^ 2 < sg x ∨ L - 1 < ‖x‖}
      by_cases a:r≤gr 64
      --> a : r ≤ gr 64
      · right
        --> ⊢ L - 1 < ‖cy r z t‖
        have b:|z|≤‖cy r z t‖:=by simpa using PiLp.norm_apply_le (cy r z t) 2
        by_contra n;have k:=abs_le.1 (b.trans (not_lt.1 n))
        --> n : ¬L - 1 < ‖cy r z t‖;  k : -(L - 1) ≤ z ∧ z ≤ L - 1  ⊢ False
        exact q ⟨⟨p,a⟩,min_lt_of_right_lt (by linarith [k.1]),le_max_of_le_right (by linarith [k.2])⟩
      --> a : ¬r ≤ gr 64
      · left;rw [cys];nlinarith)) fun x h=>h.elim (fun h=>by_contra fun n=>(w x n).not_gt h) fun h=>hL x h.le
    --> e : u =ᶠ[nhds (cy r z t)] fun x => 0
    simp [gradSq,pd,e.fderiv_eq,e.eq_of_nhds]
  --> l : Fin 3;  x✝ : l ∈ univ
  --> ⊢ nn l * ∑ k ∈ range 8, (ov (mm l) k fun r z => Pj l fun t => u (cy r z t)) ^ 2 = …
  rw [mul_sum];refine sum_congr rfl fun k _=>?_
  --> k : ℕ;  x✝ : k ∈ range 8
  --> ⊢ nn l * (ov (mm l) k fun r z => Pj l fun t => u (cy r z t)) ^ 2 = (nn l)⁻¹ * (∫ (x : Space), orb l k x * u x) ^ 2
  rw [orbi X l k T.trial.rapid (fun _ _ r z t=>u (cy r z t)) (by intros;unfold cy;fun_prop) (by intros;/-> a✝³ : i✝ ∈ range 64;  a✝² : j✝ ∈ range nzz;  a✝¹ : 0 < r✝;  a✝ : cy r✝ z✝ t✝ ∈ cs i✝ j✝  ⊢ u (cy r✝ z✝ t✝) = u (cy r✝ z✝ t✝) -/ rfl)]
  --> ⊢ … = (nn l)⁻¹ * (∑ j ∈ range nzz, ∑ i ∈ range 64, vv (mm l) k i j * IC i j fun r z => J (-π) π fun t => ee l t * u (cy r z t)) ^ 2
  simp only [Pje,IC,Im,mul_left_comm (vv _ _ _ _) (nn l),←mul_sum,ov];have:=nnp l;/-> this : 0 < nn l  ⊢ nn l * (∑ j ∈ range nzz, ∑ i ∈ range 64, vv (mm l) k i j * I (gr i) (gr (i + 1)) (gz j) (gz (j + 1)) …) ^ 2 = (nn l)⁻¹ * (nn l * ∑ i ∈ range nzz, ∑ i_1 ∈ range 64, vv (mm l) k i_1 i * I (gr i_1) (gr (i_1 + 1)) (gz i) (gz (i + 1)) fun r z => Pj l fun t => u (cy r z t)) ^ 2 -/ field_simp
lemma one {u:Space→ℝ} (T:Test u) (w:∀x,u x≠0→sg x<2.2^2) : fermi*∫x,u x^2≤(∫x,gradSq u x)/2+(∫x,(vo x-vn x)*u x^2)+∑l,∑k∈range 8,(nn l)⁻¹*(∫x,orb l k x*u x)^2 := by
  have cu:=T.smooth.continuous
  --> cu : Continuous u
  have a:Integrable fun x=>pot (√(sg x)) (x 2)*u x^2:=by simp only [sq,←mul_assoc];/-> ⊢ Integrable (fun x => pot (√(sg x)) (x.ofLp 2) * u x * u x) volume -/ exact T.integrable_mul (by fun_prop)
  have b:Integrable fun x=>0.499928*gradSq u x:=by unfold gradSq;/-> ⊢ Integrable (fun x => 0.499928 * ∑ k, pd (unit k) u x ^ 2) volume -/ fun_prop
  have h:=one0 X T w (a.add b)
  --> h : 0 ≤ (∫ (x : Space), pot (√(sg x)) (x.ofLp 2) * u x ^ 2 + 0.499928 * gradSq u x) + ∑ l, ∑ k ∈ range 8, (nn l)⁻¹ * (∫ (x : Space), orb l k x * u x) ^ 2
  rw [integral_add a b,integral_const_mul] at h
  --> h : 0 ≤ ((∫ (a : Space), pot (√(sg a)) (a.ofLp 2) * u a ^ 2) + 0.499928 * ∫ (a : Space), gradSq u a) + …
  have k:=sum_le_sum fun n (_:n∈range 5)=>mul_le_mul_of_nonneg_left (hardy T !₂[0,0,nP n]) (nZp n)
  --> k : ∑ i ∈ range 5, nZ i * ∫ (x : Space), 1 / ‖x - !₂[0, 0, nP i]‖ ^ 2 * u x ^ 2 ≤ ∑ i ∈ range 5, nZ i * (4 * ∫ (x : Space), gradSq u x)
  rw [←sum_mul,nZs] at k
  --> k : … ≤ 18 * (4 * ∫ (x : Space), gradSq u x)
  have j:∫x,pot (√(sg x)) (x 2)*u x^2≤∫x,(vo x-vn x)*u x^2-fermi*u x^2+0.000001*∑n∈range 5,nZ n*(1/‖x-!₂[0,0,nP n]‖^2*u x^2):=by
    refine integral_mono_ae a (by fun_prop) ?_
    --> ⊢ (fun x => pot (√(sg x)) (x.ofLp 2) * u x ^ 2) ≤ᵐ[volume] fun x => …
    filter_upwards [ae_all_iff.2 fun n=>volume.ae_ne (!₂[0,0,nP n]:Space)] with x hx
    --> x : Space;  hx : ∀ (i : ℕ), x ≠ !₂[0, 0, nP i]  ⊢ pot (√(sg x)) (x.ofLp 2) * u x ^ 2 ≤ …
    have e:∀r:ℝ,0< r→1/r≤1/√(r^2+0.000002^2)+0.000001*(1/r^2):=fun r p=>by
      --> r : ℝ;  p : 0 < r  ⊢ 1 / r ≤ 1 / √(r ^ 2 + 2e-6 ^ 2) + 1e-6 * (1 / r ^ 2)
      have s0:0<√(r^2+0.000002^2):=by positivity
      have s1:r≤√(r^2+0.000002^2):=le_sqrt_of_sq_le (by norm_num)
      have s2:=sq_sqrt (show 0≤ r^2+0.000002^2 by positivity)
      --> s2 : √(r ^ 2 + 2e-6 ^ 2) ^ 2 = r ^ 2 + 2e-6 ^ 2
      have s3:0.000002≤√(r^2+0.000002^2):=le_sqrt_of_sq_le (by linarith only [sq_nonneg r])
      generalize √(r^2+0.000002^2)=s at s0 s1 s2 s3
      --> s : ℝ;  s0 : 0 < s;  s1 : r ≤ s;  s2 : s ^ 2 = r ^ 2 + 2e-6 ^ 2;  s3 : 2e-6 ≤ s
      --> ⊢ 1 / r ≤ 1 / s + 1e-6 * (1 / r ^ 2)
      field_simp;/-> ⊢ r * s ≤ r ^ 2 + s * 1e-6 -/ linarith only [s2,s3,sq_nonneg (s-r)]
    have s:=mul_le_mul_of_nonneg_right (sum_le_sum fun n (_:n∈range 5)=>mul_le_mul_of_nonneg_left (e _ (norm_pos_iff.2 (sub_ne_zero.2 (hx n)))) (nZp n)) (sq_nonneg (u x))
    --> s : (∑ i ∈ range 5, nZ i * (1 / ‖x - !₂[0, 0, nP i]‖)) * u x ^ 2 ≤ (∑ i ∈ range 5, nZ i * (1 / √(‖x - !₂[0, 0, nP i]‖ ^ 2 + 2e-6 ^ 2) + 1e-6 * (1 / ‖x - !₂[0, 0, nP i]‖ ^ 2))) * u x ^ 2
    simp only [pot,vo,vn,show ∀n,nX n 0=0 from fun _=>by simp [nX],show ∀n,nX n 1=0 from fun _=>by simp [nX],show ∀n,nX n 2=nP n from fun _=>rfl,sq_sqrt (sgp x),dsq,sum_range_succ,sum_range_zero] at s ⊢;linarith only [s]
  simp (disch:=fun_prop) only [integral_add,integral_sub,integral_const_mul,integral_finsetSum] at j
  --> j : … ≤ ((∫ (a : Space), (vo a - vn a) * u a ^ 2) - fermi * ∫ (a : Space), u a ^ 2) + 1e-6 * ∑ x ∈ range 5, nZ x * ∫ (a : Space), 1 / ‖a - !₂[0, 0, nP x]‖ ^ 2 * u a ^ 2
  linarith only [h,k,j]
lemma lower : AtLeast (SS.confine region) elow := fun f T A=>by
  --> ⊢ elow * ∫ (x : Fin 18 → Space), f x ^ 2 ≤ (SS.confine region).energy f
  have c:=comp (v:=fun x=>vo x-vn x) (c:=enn-eself) (fun i=>by have:=voi i;have:=vni i;fun_prop) T (by
    --> ⊢ ∀ᵐ (x : Fin 18 → Space), ∑ i, (vo (x i) - vn (x i)) + (enn - eself) ≤ SS.potential x
    filter_upwards [ae_distinct] with x hx
    --> x : Fin 18 → Space;  hx : ∀ (i j : Fin 18), i ≠ j → x i ≠ x j
    choose c hc e using fun i=>voe (x i)
    --> c : Fin 18 → ℕ × ℕ;  hc : ∀ (i : Fin 18), c i ∈ cells
    --> e : ∀ (i : Fin 18), vo (x i) = ons (cw (c i).1 (c i).2) (sg (x i)) ((x i).ofLp 2)
    have o:=onsager_clouds x (w:=fun i=>cw (c i).1 (c i).2) (fun i=>by
      --> i : Fin 18  ⊢ 0 < cw (c i).1 (c i).2
      rcases mem_insert.1 (hc i) with h|h
      --> h : c i = (0, 0)
      · rw [h];/-> ⊢ 0 < cw (0, 0).1 (0, 0).2 -/ exact (X.2.2.2.1 0 (by omega) 0 X.2.1.2.2.1).1
      --> h : c i ∈ range 64 ×ˢ range nzz
      · simp only [mem_product,mem_range] at h;exact (X.2.2.2.1 _ h.1 _ h.2).1) (range nq) cq (fun n=>!₂[0,0,cz n]) (v:=cv) fun n h=>(X.2.2.1.2 n (mem_range.1 h)).2
    --> o : ∑ i, (∑ a ∈ range nq, cq a * softCoulomb (1 / √(cw (c i).1 (c i).2 + cv a)) ‖x i - !₂[0, 0, cz a]‖ - 1 / √(2 * π * cw (c i).1 (c i).2)) - (∑ a ∈ range nq, ∑ b ∈ range nq, cq a * softCoulomb (1 / √(cv a + cv b)) ‖!₂[0, 0, cz a] - !₂[0, 0, cz b]‖ * cq b) / 2 ≤ ∑ i, ∑ j < i, softCoulomb (1 / √(cw (c i).1 (c i).2 + cw (c j).1 (c j).2)) ‖x i - x j‖
    have p:=o.trans (sum_le_sum fun i _=>sum_le_sum fun j h=>softCoulomb_le _ (norm_pos_iff.2 (sub_ne_zero.2 (hx i j (mem_Iio.1 h).ne'))))
    --> p : ∑ i, (∑ a ∈ range nq, cq a * softCoulomb (1 / √(cw (c i).1 (c i).2 + cv a)) ‖x i - !₂[0, 0, cz a]‖ - 1 / √(2 * π * cw (c i).1 (c i).2)) - (∑ a ∈ range nq, ∑ b ∈ range nq, cq a * softCoulomb (1 / √(cv a + cv b)) ‖!₂[0, 0, cz a] - !₂[0, 0, cz b]‖ * cq b) / 2 ≤ ∑ i, ∑ i_1 < i, 1 / ‖x i - x i_1‖
    simp only [←onse,←e] at p
    --> p : ∑ x_1, vo (x x_1) - … ≤ ∑ i, ∑ i_1 < i, 1 / ‖x i - x i_1‖
    have s:∀u a b,softCoulomb u ‖(!₂[0,0,a]:Space)-!₂[0,0,b]‖=sof 0 u ((a-b)^2):=fun u a b=>by rw [softCoulomb_eq_boys,dsq];/-> u a b : ℝ  ⊢ 2 * u / √π * boys 0 (u ^ 2 * (sg !₂[0, 0, a] + (!₂[0, 0, a].ofLp 2 - b) ^ 2)) = sof 0 u ((a - b) ^ 2) -/ simp [sg,sof]
    simp only [s] at p;rw [pote,sum_sub_distrib,eself];/-> p : ∑ x_1, vo (x x_1) - (∑ x ∈ range nq, ∑ x_1 ∈ range nq, cq x * sof 0 (1 / √(cv x + cv x_1)) ((cz x - cz x_1) ^ 2) * cq x_1) / 2 ≤ ∑ i, ∑ i_1 < i, 1 / ‖x i - x i_1‖  ⊢ ∑ x_1, vo (x x_1) - ∑ x_1, vn (x x_1) + (enn - (∑ a ∈ range nq, ∑ b ∈ range nq, cq a * sof 0 (1 / √(cv a + cv b)) ((cz a - cz b) ^ 2) * cq b) / 2) ≤ ∑ i, ∑ j < i, 1 / ‖x i - x j‖ - ∑ i, vn (x i) + enn -/ linarith only [p])
  --> c : ∑ i, ((∫ (x : Config 18), gradSqOf i f x) / 2 + ∫ (x : Config 18), (vo (x i) - vn (x i)) * f x ^ 2) + (enn - eself) * ∫ (x : Config 18), f x ^ 2 ≤ SS.energy f
  have h:∀i∈univ,fermi*∫x,f x^2≤(∫x,gradSqOf i f x)/2+(∫x,(vo (x i)-vn (x i))*f x^2)+∑l,∑k∈range 8,(nn l)⁻¹*rdm₁ f i (orb l k) (orb l k):=fun i _=>by
    --> i : Fin 18;  x✝ : i ∈ univ
    --> ⊢ fermi * ∫ (x : Fin 18 → Space), f x ^ 2 ≤ ((∫ (x : Config 18), gradSqOf i f x) / 2 + ∫ (x : Fin 18 → Space), (vo (x i) - vn (x i)) * f x ^ 2) + ∑ l, ∑ k ∈ range 8, (nn l)⁻¹ * rdm₁ f i (orb l k) (orb l k)
    have r:=T.trial.rapid
    --> r : Rapid f
    have:=(((Slice.one i).lifts_sq r).const_mul fermi).le ((((lifts_gradSq T i (w:=fun _=>1) (by fun_prop)).div_const 2).add ((Slice.one i).lifts_mean (v:=fun x=>vo x-vn x) r (by fun_prop))).add (Slice.Lifts.sum univ fun l _=>Slice.Lifts.sum (range 8) fun k _=>((Slice.one i).lifts_overlaps (f:=orb l k) (g:=orb l k) r (by fun_prop) (by fun_prop)).const_mul (nn l)⁻¹)) fun x=>by
      --> x : Config 18
      --> ⊢ fermi * ∫ (y : Space), (fun y => f ((Slice.one i).put x y)) y ^ 2 ≤ ((∫ (y : Space), 1 * gradSq (fun y => f ((Slice.one i).put x y)) y) / 2 + ∫ (y : Space), (vo y - vn y) * (fun y => f ((Slice.one i).put x y)) y ^ 2) + ∑ a, ∑ a_1 ∈ range 8, (nn a)⁻¹ * ((∫ (y : Space), orb a a_1 y * (fun y => f ((Slice.one i).put x y)) y) * ∫ (y : Space), orb a a_1 y * (fun y => f ((Slice.one i).put x y)) y)
      simpa only [one_mul,←sq] using one X ((Slice.one i).test T x) fun y h=>by simpa [region,sg] using A.2 _ h i
    --> this : fermi * ∫ (x : Config 18), f x ^ 2 ≤ ((∫ (x : Config 18), 1 * gradSqOf i f x) / 2 + ∫ (x : Config 18), (vo ((Slice.one i).get x) - vn ((Slice.one i).get x)) * f x ^ 2) + ∑ a, ∑ a_1 ∈ range 8, (nn a)⁻¹ * (Slice.one i).rdm f (orb a a_1) (orb a a_1)
    simp at this;/-> this : fermi * ∫ (x : Config 18), f x ^ 2 ≤ ((∫ (x : Config 18), gradSqOf i f x) / 2 + ∫ (x : Config 18), (vo (x i) - vn (x i)) * f x ^ 2) + ∑ x, ∑ x_1 ∈ range 8, (nn x)⁻¹ * rdm₁ f i (orb x x_1) (orb x x_1) -/ exact this
  have p:∀l k,∑i,rdm₁ f i (orb l k) (orb l k)≤2*(∫x,f x^2)*∫x,orb l k x^2:=fun l k=>by
    --> l : Fin 3;  k : ℕ
    --> ⊢ ∑ i, rdm₁ f i (orb l k) (orb l k) ≤ (2 * ∫ (x : Fin 18 → Space), f x ^ 2) * ∫ (x : Space), orb l k x ^ 2
    have a:=fun s=>neg_le_neg (spinRdm₁_le (up:=9) s A.1 T.trial.rapid (orbr l k))
    --> a : ∀ (s : ℕ), -((∫ (y : Space), orb l k y ^ 2) * ∫ (x : Config 18), f x ^ 2) ≤ -spinRdm₁ 9 f s (orb l k) (orb l k)
    simp only [spinRdm₁,←sum_neg_distrib] at a
    --> a : ∀ (s : ℕ), … ≤ ∑ x with spin 9 x = s, -rdm₁ f x (orb l k) (orb l k)
    have:=add_spins (a 0) (a 1)
    --> this : -((∫ (y : Space), orb l k y ^ 2) * ∫ (x : Config 18), f x ^ 2) + -((∫ (y : Space), orb l k y ^ 2) * ∫ (x : Config 18), f x ^ 2) ≤ ∑ i, -rdm₁ f i (orb l k) (orb l k)
    rw [sum_neg_distrib] at this;/-> this : … ≤ -∑ x, rdm₁ f x (orb l k) (orb l k) -/ linarith only [this]
  have q:∀l,∑i,∑k∈range 8,(nn l)⁻¹*rdm₁ f i (orb l k) (orb l k)≤2*(∫x,f x^2)*trc (mm l):=fun l=>by
    --> l : Fin 3
    --> ⊢ ∑ i, ∑ k ∈ range 8, (nn l)⁻¹ * rdm₁ f i (orb l k) (orb l k) ≤ (2 * ∫ (x : Fin 18 → Space), f x ^ 2) * trc (mm l)
    rw [sum_comm];simp only [←mul_sum];rw [inv_mul_le_iff₀ (nnp l)]
    --> ⊢ ∑ i ∈ range 8, ∑ i_1, rdm₁ f i_1 (orb l i) (orb l i) ≤ nn l * (… * trc (mm l))
    refine (sum_le_sum fun k _=>p l k).trans_eq ?_;rw [←mul_sum,orbn X];/-> ⊢ … * (nn l * trc (mm l)) = nn l * ((2 * ∫ (x : Fin 18 → Space), f x ^ 2) * trc (mm l)) -/ ring
  have s:=sum_le_sum h
  --> s : ∑ i, fermi * ∫ (x : Fin 18 → Space), f x ^ 2 ≤ ∑ i, (((∫ (x : Config 18), gradSqOf i f x) / 2 + ∫ (x : Fin 18 → Space), (vo (x i) - vn (x i)) * f x ^ 2) + ∑ l, ∑ k ∈ range 8, (nn l)⁻¹ * rdm₁ f i (orb l k) (orb l k))
  simp only [Fin.sum_univ_three,sum_add_distrib,sum_const,card_univ,Fintype.card_fin,nsmul_eq_mul] at s c
  --> s : ↑18 * (fermi * ∫ (x : Fin 18 → Space), f x ^ 2) ≤ (∑ x, (∫ (x_1 : Config 18), gradSqOf x f x_1) / 2 + ∑ x, ∫ (x_1 : Fin 18 → Space), (vo (x_1 x) - vn (x_1 x)) * f x_1 ^ 2) + (∑ x, ∑ k ∈ range 8, (nn 0)⁻¹ * rdm₁ f x (orb 0 k) (orb 0 k) + ∑ x, ∑ k ∈ range 8, (nn 1)⁻¹ * rdm₁ f x (orb 1 k) (orb 1 k) + ∑ x, ∑ k ∈ range 8, (nn 2)⁻¹ * rdm₁ f x (orb 2 k) (orb 2 k))
  --> c : (∑ x, (∫ (x_1 : Config 18), gradSqOf x f x_1) / 2 + ∑ x, ∫ (x_1 : Config 18), (vo (x_1 x) - vn (x_1 x)) * f x_1 ^ 2) + … ≤ SS.energy f
  have q0:_≤_*trc 0:=q 0;have q1:_≤_*trc 1:=q 1;have q2:_≤_*trc 1:=q 2
  --> q0 : ∑ i, ∑ k ∈ range 8, (nn 0)⁻¹ * rdm₁ f i (orb 0 k) (orb 0 k) ≤ (2 * ∫ (x : Fin 18 → Space), f x ^ 2) * trc 0
  --> q1 : ∑ i, ∑ k ∈ range 8, (nn 1)⁻¹ * rdm₁ f i (orb 1 k) (orb 1 k) ≤ (2 * ∫ (x : Fin 18 → Space), f x ^ 2) * trc 1
  --> q2 : ∑ i, ∑ k ∈ range 8, (nn 2)⁻¹ * rdm₁ f i (orb 2 k) (orb 2 k) ≤ (2 * ∫ (x : Fin 18 → Space), f x ^ 2) * trc 1
  change _≤SS.energy f;unfold elow;push_cast at s;linarith only [s,c,q0,q1,q2]
end W
end
end

-- Module Main
theorem Facts.LN (h : _root_.Facts) : LN.Facts :=
  ⟨h.1, h.2.1, h.2.2.1, h.2.2.2.1, h.2.2.2.2.1, h.2.2.2.2.2.1, h.2.2.2.2.2.2.1, trivial⟩
theorem Facts.UN (h : _root_.Facts) : UN.Facts := …  -- left out, as it's much like another proof
section
theorem main : Facts → Claim (-97.0501) ∧ ¬Claim (-83.5) := fun h => by
  --> ⊢ Claim (-97.0501) ∧ ¬Claim (-83.5)
  obtain ⟨r,u⟩:=W.upper (W.hfock h.UN) h.UN.2.2.2.2.2.2.1 (by norm_num)
  --> r : QM.Regular (W.SS.confine region);  u : quantity < -83.5
  exact ⟨h.LN.2.2.2.2.2.1.trans (r.le_groundEnergy_iff.2 (W.lower h.LN)),not_le.2 u⟩
end
```
